# Energy of the icosahedral cluster Ar₁₃: bounds proved in Lean

## Problem

I want rigorous lower and upper bounds on the ground-state energy of the icosahedral cluster Ar₁₃, in hartree. It has 234 electrons, whose total spin is free. The Hamiltonian is the nonrelativistic Coulomb one, with fixed point nuclei, and the energy includes their repulsion. The Lean file below gives their positions in bohr.

## Result

The exact value is between -7172.231 and -6844.931. The bounds differ by 4.6% of the size of the lower one.

## The claim in Lean 4

```lean
import Mathlib

open MeasureTheory

abbrev Space := EuclideanSpace ℝ (Fin 3)

/-- `N` quantum particles: their masses, their potential energy, and a condition on their wave function. -/
structure Particles (N : ℕ) where
  mass : Fin N → ℝ
  potential : (Fin N → Space) → ℝ
  Allowed : ((Fin N → Space) → ℝ) → Prop

def Particles.IsState {N : ℕ} (S : Particles N) (ψ : (Fin N → Space) → ℝ) : Prop :=
  ContDiff ℝ (⊤ : ℕ∞) ψ ∧ HasCompactSupport ψ ∧ S.Allowed ψ ∧ ∫ x, ψ x ^ 2 = 1

noncomputable def kinetic {N : ℕ} (mass : Fin N → ℝ) (ψ : (Fin N → Space) → ℝ)
    (x : Fin N → Space) : ℝ :=
  ∑ i, ∑ k, fderiv ℝ ψ x (Pi.single i (EuclideanSpace.single k 1)) ^ 2 / (2 * mass i)

noncomputable def Particles.energy {N : ℕ} (S : Particles N) (ψ : (Fin N → Space) → ℝ) : ℝ :=
  ∫ x, (kinetic S.mass ψ x + S.potential x * ψ x ^ 2)

noncomputable def Particles.groundEnergy {N : ℕ} (S : Particles N) : ℝ :=
  sInf (S.energy '' {ψ | S.IsState ψ})

/-- The Pauli principle for electrons, of which the first `up` have spin up and the rest spin down. -/
def Pauli {N : ℕ} (up : ℕ) (ψ : (Fin N → Space) → ℝ) : Prop :=
  ∀ i j : Fin N, i ≠ j → (i.val < up ↔ j.val < up) → ∀ x, ψ (x ∘ Equiv.swap i j) = -ψ x

/-- The Coulomb energy of electrons at `x`, among nuclei given as (charge, position). -/
noncomputable def coulomb {N : ℕ} (nuclei : List (ℝ × Space)) (x : Fin N → Space) : ℝ :=
  ∑ i, ((∑ j ∈ Finset.Iio i, 1 / ‖x i - x j‖) - (nuclei.map fun n => n.1 / ‖x i - n.2‖).sum)

/-- The Coulomb repulsion of the nuclei, with each pair counted once. -/
noncomputable def nuclearRepulsion : List (ℝ × Space) → ℝ
  | [] => 0
  | n :: rest => (rest.map fun m => n.1 * m.1 / ‖n.2 - m.2‖).sum + nuclearRepulsion rest

/-- `N` electrons, `up` of them with spin up, among fixed nuclei. -/
noncomputable def molecule (N up : ℕ) (nuclei : List (ℝ × Space)) : Particles N where
  mass _ := 1
  potential x := coulomb nuclei x + nuclearRepulsion nuclei
  Allowed := Pauli up

/-- The same particles, with a further condition on their wave function. -/
def Particles.restrict {N : ℕ} (S : Particles N) (P : ((Fin N → Space) → ℝ) → Prop) : Particles N :=
  { S with Allowed := fun ψ => S.Allowed ψ ∧ P ψ }

/-- The same particles, with `V` added to their potential energy. -/
def Particles.perturb {N : ℕ} (S : Particles N) (V : (Fin N → Space) → ℝ) : Particles N :=
  { S with potential := fun x => S.potential x + V x }

/-- The energy levels, by the min-max principle. They are counted from 0, with multiplicity. -/
noncomputable def Particles.level {N : ℕ} (S : Particles N) (k : ℕ) : ℝ :=
  sInf {E | ∃ ψ : Fin (k + 1) → (Fin N → Space) → ℝ, ∀ c : Fin (k + 1) → ℝ, ∑ a, c a ^ 2 = 1 →
    S.IsState (∑ a, c a • ψ a) ∧ S.energy (∑ a, c a • ψ a) ≤ E}

noncomputable def mean {N : ℕ} (f ψ : (Fin N → Space) → ℝ) : ℝ :=
  ∫ x, f x * ψ x ^ 2

/-- The value of `A` in the ground state, or its least value if there are several: the lower limit of
`A ψ` as the energy of `ψ` tends to the lowest. -/
noncomputable def Particles.groundValue {N : ℕ} (S : Particles N) (A : ((Fin N → Space) → ℝ) → ℝ) : ℝ :=
  sSup {a | ∃ ε > 0, ∀ ψ, S.IsState ψ → S.energy ψ ≤ S.groundEnergy + ε → a ≤ A ψ}

noncomputable def nuclei : List (ℝ × Space) :=
  [(18, !₂[0, 0, 0]), (18, !₂[-6.04, 0, -3.733]), (18, !₂[0, 3.733, -6.04]),
   (18, !₂[0, -3.733, 6.04]), (18, !₂[6.04, 0, 3.733]), (18, !₂[0, 3.733, 6.04]),
   (18, !₂[-3.733, 6.04, 0]), (18, !₂[3.733, -6.04, 0]), (18, !₂[0, -3.733, -6.04]),
   (18, !₂[6.04, 0, -3.733]), (18, !₂[3.733, 6.04, 0]), (18, !₂[-3.733, -6.04, 0]),
   (18, !₂[-6.04, 0, 3.733])]

noncomputable def quantity : ℝ :=
  (molecule 234 117 nuclei).groundEnergy

def Claim (bound : ℝ) : Prop :=
  bound ≤ quantity
```

## Numerical facts

These assertions were checked in ball arithmetic. The proof assumes them, as the proposition `Facts` about exact real numbers, with their definitions in the namespace `Numerics`. A body of `...` stands for an array in the certificate.

```python
bits = 3072
def nb() -> Nat: ...
def bq(i: Nat) -> Real: ...
def br(i: Nat) -> Real: ...
def ad(i: Nat) -> Real: ...
def fd(j: Nat, i: Nat) -> Real: ...
def mu() -> Real: ...
def od(a: Nat, j: Nat, s: Nat) -> Real: ...
@table(5,104)
def raw(a: Nat, j: Nat) -> Real:
    return sum(2401*od(a,j,s)-(392*od(a,j-2,s) if j>=2 else 0)+(16*od(a,j-4,s) if j>=4 else 0) for s in range(6))
@table(440)
def mo(k: Nat) -> Real:
    return (7/2)**(k+1)/(real(k)+1)
assert all(raw(a,1)==0 and sum(raw(a,i)*(7/2)**i for i in range(104))==0 and sum(raw(a,i)*(real(i)*(7/2)**(i-1)) for i in range(104))==0 for a in range(5))
@table(104)
def g1(k: Nat) -> Real:
    return raw(1,k)-sum(raw(1,i)*raw(0,j)*mo(i+j+2) for i in range(104) for j in range(104))/sum(raw(0,i)*raw(0,j)*mo(i+j+2) for i in range(104) for j in range(104))*raw(0,k)
@table(104)
def g2(k: Nat) -> Real:
    return raw(2,k)-sum(raw(2,i)*raw(0,j)*mo(i+j+2) for i in range(104) for j in range(104))/sum(raw(0,i)*raw(0,j)*mo(i+j+2) for i in range(104) for j in range(104))*raw(0,k)
@table(104)
def g3(k: Nat) -> Real:
    return g2(k)-sum(g2(i)*g1(j)*mo(i+j+2) for i in range(104) for j in range(104))/sum(g1(i)*g1(j)*mo(i+j+2) for i in range(104) for j in range(104))*g1(k)
@table(104)
def g4(k: Nat) -> Real:
    return raw(4,k)-sum(raw(4,i)*raw(3,j)*mo(i+j+4) for i in range(104) for j in range(104))/sum(raw(3,i)*raw(3,j)*mo(i+j+4) for i in range(104) for j in range(104))*raw(3,k)
def ll(a: Nat) -> Nat:
    return a//3
def gs(a: Nat, k: Nat) -> Real:
    return raw(0,k) if a==0 else g1(k) if a==1 else g3(k) if a==2 else raw(3,k) if a==3 else g4(k)
@table(5)
def nr(a: Nat) -> Real:
    return sum(gs(a,i)*gs(a,j)*mo(i+j+(2*ll(a)+2)) for i in range(104) for j in range(104))
assert all(0<nr(a) for a in range(5))
def oc(a: Nat) -> Real:
    return (2*real(ll(a))+1)/nr(a)
@table(5,5,3,209)
def cv(a: Nat, b: Nat, e: Nat, k: Nat) -> Real:
    return sum(gs(a,i)*gs(b,j) if i+j+e==k else 0 for i in range(104) for j in range(104))
@table(209)
def dn(k: Nat) -> Real:
    return sum(oc(a)*cv(a,a,2*ll(a),k) for a in range(5))
def tri(i: Nat, j: Nat) -> Real:
    return mo(i+j+1)/(real(j)+1)
def ker(l: Nat, i: Nat, j: Nat) -> Real:
    return tri(i+1,j+2) if l==0 else tri(i+1,j+4)/3 if l==1 else tri(i+3,j+4)/3+2/15*tri(i+1,j+6)
eJ = 2*sum(dn(i)*dn(j)*ker(0,i,j) for i in range(209) for j in range(209))
eK = sum(oc(a)*oc(b)*(2*sum(cv(a,b,0,i)*cv(a,b,0,j)*ker(ll(a)+ll(b),i,j) for i in range(209) for j in range(209))) for a in range(5) for b in range(5))
eV = sum(dn(i)*mo(i+1) for i in range(209))
eT = sum(oc(a)*sum(gs(a,i)*gs(a,j)*(real(i)*j+real(ll(a))*(real(i)+j+3))*mo(i+j+2*ll(a)) for i in range(104) for j in range(104)) for a in range(5))
assert show(13*(eT-36*eV+2*eJ-eK)) < -6844.931
NN = 150000
def gr(i: Nat) -> Real:
    return 3.55*(real(i)/NN)**2
def sp(n: Nat, x: Real) -> Real:
    return x**(n+1)*abs(x)/factorial(n+2)
def GG(b: Real, n: Nat, x: Real) -> Real:
    return 3/(2*b**3)*(b*(sp(n,x+b)+sp(n,x-b))-(sp(n+1,x+b)-sp(n+1,x-b)))
def UU(a: Real, b: Real, x: Real) -> Real:
    return 3/(2*a**3)*(a*(GG(b,2,x+a)+GG(b,2,x-a))-(GG(b,3,x+a)-GG(b,3,x-a)))
def ZZ(a: Real, x: Real) -> Real:
    return max(0,18-sum(bq(k)*UU(a,br(k),x) for k in range(nb())))
def aa(i: Nat) -> Real:
    return ad(i//50)
@table(NN)
def vv(i: Nat) -> Real:
    return -(0 if i==0 else ZZ(aa(i),gr(i))/gr(i))-12*(ZZ(aa(i),7.1-gr(i+1))/(7.1-gr(i+1)))-3/5/aa(i)-mu()
assert all(0<bq(k) and 0<br(k) for k in range(nb())) and sum(bq(k) for k in range(nb()))<=18
assert all(0<aa(i) for i in range(NN))
ao = ad(2999)
assert 0<ao and mu() <= -13*(ZZ(ao,3.55)/3.55)-3/5/ao
def ff(l: Nat, k: Nat, i: Nat) -> Real:
    return (fd(3*l+k,i//50)*(49.5-real(i%50))+fd(3*l+k,i//50+1)*(0.5+real(i%50)))/50 if l+k<3 and l<2 else 0
@table(NN)
def hh(i: Nat) -> Real:
    return gr(i+1)-gr(i)
def vl(l: Nat, i: Nat) -> Real:
    return vv(i)+real(l)*(real(l)+1)/2/max(gr(i+1),0.0001)**2
@table(3,NN)
def kk(l: Nat, i: Nat) -> Real:
    return 2*(1/2-abs(vl(l,i))*hh(i)**2-(18*hh(i) if i==0 else 0))/hh(i)
def sk(l: Nat, t: Nat) -> Real:
    return kk(l,NN-1-t//2)
def sv(l: Nat, t: Nat) -> Real:
    return 0 if t%2==0 else hh(NN-1-t//2)*vl(l,NN-1-t//2)
def sf(l: Nat, t: Nat, k: Nat) -> Real:
    return 0 if t%2==0 else hh(NN-1-t//2)*ff(l,k,NN-1-t//2)
# Backward Riccati recursion: alternately a shear with a potential term, and a spring.
@table(4*NN+1,3,4,4)
def PP(t: Nat, l: Nat, a: Nat, b: Nat) -> Real:
    return 0 if b<a else ((-1/7.1 if a==0 else 1) if a==b else 0) if t==0 else (PP(t-1,l,a,b) if 0<a else PP(t-1,l,0,b)+sum(sf(l,(t-1)//2,k)*PP(t-1,l,min(k+1,b),max(k+1,b)) for k in range(3)) if 0<b else PP(t-1,l,0,0)+sv(l,(t-1)//2)+sum(sf(l,(t-1)//2,k)*(2*PP(t-1,l,0,k+1)+sum(sf(l,(t-1)//2,j)*PP(t-1,l,min(k+1,j+1),max(k+1,j+1)) for j in range(3))) for k in range(3))) if t%2==1 else PP(t-1,l,a,b)-PP(t-1,l,0,a)*PP(t-1,l,0,b)/(sk(l,(t-1)//2)+PP(t-1,l,0,0))
assert all(0<=kk(l,i) for l in range(3) for i in range(NN))
assert all(0<sk(l,t)+PP(2*t+1,l,0,0) for l in range(3) for t in range(2*NN))
def tr(l: Nat) -> Real:
    return sum(ff(l,k,i)**2*hh(i) for k in range(3) for i in range(NN))
def d0(a: Real, b: Real) -> Real:
    return (3-3/5*(min(a,b)/max(a,b))**2)/(2*max(a,b))
DD = sum(bq(i)*bq(j)*d0(br(i),br(j)) for i in range(nb()) for j in range(nb()))
assert -7172.231 <= show(234*mu()-26*(tr(0)+3*tr(1))-13/2*DD)
```

The certificate's arrays, by value or by size: od: 5 × 104 × 6; nb = 33; bq: 33; br: 33; ad: 3000; fd: 5 × 3001; mu = -0.7560269353553012.

The calls to `show` printed:

```text
[-6844.931057896191401119009 +/- 3.39e-22]
[-7172.230715526393112652279 +/- 1.73e-22]
```

## Proof

Comments that start with `-->` or `/->` are Lean's own output: what is new in the first goal and its hypotheses before the next tactic, apart from very long entries. In them, … is a subterm that hasn't changed since that goal or hypothesis was last shown.

```lean
noncomputable section
open MeasureTheory Set Filter Topology
set_option maxHeartbeats 1000000
@[fun_prop] def Bd {X:Type*} [NormedAddCommGroup X] [MeasurableSpace X] (f:X→ℝ):Prop := Measurable f ∧ ∀ K,IsCompact K → ∃C,∀x∈K,‖f x‖ ≤ C
section
variable {X Y:Type*} [NormedAddCommGroup X] [MeasurableSpace X] [BorelSpace X] [NormedAddCommGroup Y] [MeasurableSpace Y] [BorelSpace Y] {f g:X→ℝ}
lemma bdc (h:Continuous f):Bd f := ⟨h.measurable,fun K k=>k.exists_bound_of_continuousOn h.continuousOn⟩
@[fun_prop] lemma Bd.const (c:ℝ):Bd (fun _:X=>c) := bdc continuous_const
@[fun_prop] lemma Bd.id:Bd (fun x:ℝ=>x) := bdc continuous_id
@[fun_prop] lemma Bd.add (a:Bd f) (b:Bd g):Bd (fun x=>f x+g x) := ⟨a.1.add b.1,fun K k=>by
  --> ⊢ ∃ C, ∀ x ∈ K, ‖(fun x => f x + g x) x‖ ≤ C
  obtain ⟨c,h⟩:=a.2 K k;obtain ⟨d,i⟩:=b.2 K k
  --> c : ℝ;  h : ∀ x ∈ K, ‖f x‖ ≤ c;  d : ℝ;  i : ∀ x ∈ K, ‖g x‖ ≤ d
  exact ⟨c+d,fun x m=>norm_add_le_of_le (h x m) (i x m)⟩⟩
@[fun_prop] lemma Bd.mul (a:Bd f) (b:Bd g):Bd (fun x=>f x*g x) := ⟨a.1.mul b.1,fun K k=>by
  --> ⊢ ∃ C, ∀ x ∈ K, ‖(fun x => f x * g x) x‖ ≤ C
  obtain ⟨c,h⟩:=a.2 K k;obtain ⟨d,i⟩:=b.2 K k
  --> c : ℝ;  h : ∀ x ∈ K, ‖f x‖ ≤ c;  d : ℝ;  i : ∀ x ∈ K, ‖g x‖ ≤ d
  exact ⟨c*d,fun x m=>norm_mul_le_of_le (h x m) (i x m)⟩⟩
@[fun_prop] lemma Bd.sub (a:Bd f) (b:Bd g):Bd (fun x=>f x-g x) := by
  simpa [sub_eq_add_neg] using a.add (b.mul (Bd.const (-1)))
@[fun_prop] lemma Bd.div (a:Bd f) (c:ℝ):Bd (fun x=>f x/c) := a.mul (Bd.const c⁻¹)
@[fun_prop] lemma Bd.pow (a:Bd f) (n:ℕ):Bd (fun x=>f x^n) := by
  induction n with
  --> ⊢ Bd fun x => f x ^ 0
  | zero => simpa using Bd.const (X:=X) 1
  --> h : Bd fun x => f x ^ n  ⊢ Bd fun x => f x ^ (n + 1)
  | succ n h => exact h.mul a
@[fun_prop] lemma Bd.sum {I:Type*} (s:Finset I) {f:I→X→ℝ} (a:∀i,Bd (f i)):Bd (fun x=>∑i∈s,f i x) := by
  classical
  induction s using Finset.induction with
  --> ⊢ Bd fun x => ∑ i ∈ ∅, f i x
  | empty => exact Bd.const 0
  --> i : I;  n : i ∉ s;  h : Bd fun x => ∑ i ∈ s, f i x  ⊢ Bd fun x => ∑ i ∈ insert i s, f i x
  | insert i s n h => simpa [n] using (a i).add h
lemma Bd.cp (a:Bd f) {g:Y→X} (b:Continuous g):Bd (fun x=>f (g x)) := ⟨a.1.comp b.measurable,fun K k=>by
  --> ⊢ ∃ C, ∀ x ∈ K, ‖(fun x => f (g x)) x‖ ≤ C
  simpa using a.2 _ (k.image b)⟩
lemma Bd.ind (a:Bd f) {s} (b:MeasurableSet s):Bd (s.indicator f) := ⟨a.1.indicator b,fun K k=>
  (a.2 K k).imp fun c h x m=>(norm_indicator_le_norm_self _ _).trans (h x m)⟩
lemma Bd.onm (a:Bd f) {μ:Measure X} {K} (k:IsCompact K) (h:IntegrableOn g K μ):IntegrableOn (fun x=>g x*f x) K μ := by
  obtain ⟨c,i⟩:=a.2 K k
  --> c : ℝ;  i : ∀ x ∈ K, ‖f x‖ ≤ c
  exact Integrable.mul_bdd h a.1.aestronglyMeasurable (ae_restrict_of_forall_mem k.measurableSet i)
lemma Bd.on (a:Bd f) {μ:Measure X} [IsFiniteMeasureOnCompacts μ] {K} (k:IsCompact K):IntegrableOn f K μ := by
  simpa using a.onm (g:=fun _=>1) (μ:=μ) k (integrableOn_const k.measure_ne_top)
lemma Bd.wi (a:Bd f) {μ:Measure X} (k:HasCompactSupport f) (h:LocallyIntegrable g μ):Integrable (fun x=>g x*f x) μ :=
  (a.onm k (h.integrableOn_isCompact k)).integrable_of_forall_notMem_eq_zero fun x m=>by simp [image_eq_zero_of_notMem_tsupport m]
lemma Bd.int (a:Bd f) {μ:Measure X} [IsFiniteMeasureOnCompacts μ] (k:HasCompactSupport f):Integrable f μ :=
  (a.on k).integrable_of_forall_notMem_eq_zero fun x m=>image_eq_zero_of_notMem_tsupport m
lemma csq {f:X→ℝ} (h:HasCompactSupport f):HasCompactSupport (fun x=>f x^2) := h.comp_left (g:=fun x:ℝ=>x^2) (by simp)
end
lemma Bd.ii {f:ℝ→ℝ} (h:Bd f) {a b}:IntervalIntegrable f volume a b := (h.on isCompact_uIcc).intervalIntegrable
abbrev ee (k:Fin 3):Space := EuclideanSpace.single k 1
def pd (k:Fin 3) (f:Space→ℝ) (x:Space) := fderiv ℝ f x (ee k)
@[fun_prop] lemma pdc {f} (h:ContDiff ℝ 1 f) (k):Continuous (pd k f) := (h.continuous_fderiv one_ne_zero).clm_apply continuous_const
lemma nsq (x:Space):‖x‖^2=x 0^2+x 1^2+x 2^2 := by simp [EuclideanSpace.norm_sq_eq,Fin.sum_univ_three]
abbrev TS := (volume:Measure Space).toSphere
def κ:ℝ := TS.real univ
lemma TSn:TS univ≠0 := Measure.measure_univ_ne_zero.2 (Measure.toSphere_ne_zero _)
lemma kp:0 < κ := ENNReal.toReal_pos TSn (measure_ne_top _ _)
def σ:Measure Space := (TS univ)⁻¹ • TS.map Subtype.val
instance:IsProbabilityMeasure σ := ⟨by
  --> ⊢ σ univ = 1
  rw [σ,Measure.smul_apply,Measure.map_apply measurable_subtype_coe .univ]
  --> ⊢ (TS univ)⁻¹ • TS (Subtype.val ⁻¹' univ) = 1
  exact ENNReal.inv_mul_cancel TSn (measure_ne_top _ _)⟩
lemma emb:MeasurableEmbedding (Subtype.val:Metric.sphere (0:Space) 1→Space) := .subtype_coe Metric.isClosed_sphere.measurableSet
lemma sae:∀ᵐ x ∂σ,‖x‖=1 := Measure.ae_smul_measure (emb.ae_map_iff.2 (by simp)) _
lemma scg {f g:Space→ℝ} (h:∀x,‖x‖=1→f x=g x):∫x,f x ∂σ=∫x,g x ∂σ := integral_congr_ae (sae.mono h)
lemma sre:σ.restrict (Metric.sphere 0 1)=σ := Measure.restrict_eq_self_of_ae_mem (by simpa using sae)
lemma si {f:Space→ℝ} (h:Continuous f):Integrable f σ := by rw [←sre];/-> ⊢ Integrable f (σ.restrict (Metric.sphere 0 1)) -/ exact (bdc h).on (isCompact_sphere _ _)
macro "sint":tactic => `(tactic|(intros;apply si;fun_prop))
lemma scont {f:ℝ→Space→ℝ} (h:Continuous fun p:ℝ×Space=>f p.1 p.2):Continuous fun r=>∫x,f r x ∂σ := by
  rw [←sre];/-> ⊢ Continuous fun r => ∫ (x : Space) in Metric.sphere 0 1, f r x ∂σ -/ exact continuous_parametric_integral_of_continuous h (isCompact_sphere _ _)
lemma sder {f g:ℝ→Space→ℝ} (h:∀r,Continuous (f r)) (k:Continuous fun p:ℝ×Space=>g p.1 p.2) (d:∀r x,HasDerivAt (f · x) (g r x) r) (r):HasDerivAt (fun r=>∫x,f r x ∂σ) (∫x,g r x ∂σ) r := by
  obtain ⟨C,c⟩:=((isCompact_closedBall r 1).prod (isCompact_sphere (0:Space) 1)).exists_bound_of_continuousOn k.continuousOn
  --> C : ℝ;  c : ∀ x ∈ Metric.closedBall r 1 ×ˢ Metric.sphere 0 1, ‖g x.1 x.2‖ ≤ C
  exact (hasDerivAt_integral_of_dominated_loc_of_deriv_le (F':=g) (bound:=fun _=>C) (Metric.closedBall_mem_nhds r one_pos) (.of_forall fun r=>(h r).aestronglyMeasurable) (si (h r)) (k.comp (Continuous.prodMk_right r)).aestronglyMeasurable (sae.mono fun x m t n=>c (t,x) ⟨n,by simpa using m⟩) (integrable_const _) (.of_forall fun x t _=>d t x)).2
lemma polar {f:Space→ℝ} (h:Integrable f):∫x,f x=κ*∫r in Ioi (0:ℝ),r^2*∫w,f (r•w) ∂σ := by
  have m:=(volume:Measure Space).measurePreserving_homeomorphUnitSphereProd
  --> m : MeasurePreserving (⇑(homeomorphUnitSphereProd Space)) (Measure.comap Subtype.val volume) (volume.toSphere.prod (Measure.volumeIoiPow (Module.finrank ℝ Space - 1)))
  rw [show Module.finrank ℝ Space-1=2 by simp] at m
  --> m : MeasurePreserving (⇑(homeomorphUnitSphereProd Space)) (Measure.comap Subtype.val volume) (volume.toSphere.prod (Measure.volumeIoiPow 2))
  have e:=(homeomorphUnitSphereProd Space).measurableEmbedding
  --> e : MeasurableEmbedding ⇑(homeomorphUnitSphereProd Space)
  let F:Metric.sphere (0:Space) 1×Ioi (0:ℝ)→ℝ:=fun p=>f (p.2.1•p.1.1)
  have a x:F (homeomorphUnitSphereProd Space x)=f x := by
    simp [F,smul_smul,mul_inv_cancel₀ (norm_ne_zero_iff.2 x.2)]
  have z:=(measurableSet_singleton (0:Space)).compl
  --> z : MeasurableSet {0}ᶜ
  have i:=(m.integrable_comp_emb e (g:=F)).1 (by
    --> ⊢ Integrable (F ∘ ⇑(homeomorphUnitSphereProd Space)) (Measure.comap Subtype.val volume)
    simp only [Function.comp_def,a];/-> ⊢ Integrable (fun x => f ↑x) (Measure.comap Subtype.val volume) -/ exact (integrableOn_iff_comap_subtypeVal z).1 h.integrableOn)
  --> i : Integrable F (volume.toSphere.prod (Measure.volumeIoiPow 2))
  have b:=m.integral_comp e F
  --> b : ∫ (x : ↑{0}ᶜ), F ((homeomorphUnitSphereProd Space) x) ∂Measure.comap Subtype.val volume = ∫ (y : ↑(Metric.sphere 0 1) × ↑(Ioi 0)), F y ∂volume.toSphere.prod (Measure.volumeIoiPow 2)
  simp only [a] at b
  --> b : ∫ (x : ↑{0}ᶜ), f ↑x ∂Measure.comap Subtype.val volume = …
  rw [integral_subtype_comap z,restrict_compl_singleton,integral_prod_symm _ i] at b
  --> b : ∫ (x : Space), f x ∂volume = ∫ (y : ↑(Ioi 0)), ∫ (x : ↑(Metric.sphere 0 1)), F (x, y) ∂volume.toSphere ∂Measure.volumeIoiPow 2
  rw [b,Measure.volumeIoiPow,integral_withDensity_eq_integral_toReal_smul (by fun_prop) (by simp),←integral_const_mul,←integral_subtype_comap measurableSet_Ioi]
  --> ⊢ ∫ (x : ↑(Ioi 0)), (ENNReal.ofReal (↑x ^ 2)).toReal • ∫ (x_1 : ↑(Metric.sphere 0 1)), F (x_1, x) ∂volume.toSphere ∂Measure.comap Subtype.val volume = ∫ (x : ↑(Ioi 0)), κ * (↑x ^ 2 * ∫ (w : Space), f (↑x • w) ∂σ) ∂Measure.comap Subtype.val volume
  congr 1;ext r
  --> r : ↑(Ioi 0)
  --> ⊢ (ENNReal.ofReal (↑r ^ 2)).toReal • ∫ (x : ↑(Metric.sphere 0 1)), F (x, r) ∂volume.toSphere = κ * (↑r ^ 2 * ∫ (w : Space), f (↑r • w) ∂σ)
  rw [σ,integral_smul_measure,emb.integral_map,ENNReal.toReal_ofReal (sq_nonneg _),ENNReal.toReal_inv]
  --> ⊢ ↑r ^ 2 • … = κ * (↑r ^ 2 * (TS univ).toReal⁻¹ • ∫ (x : { x // x ∈ Metric.sphere 0 1 }), f (↑r • ↑x) ∂TS)
  change _*_=κ*(_*(κ⁻¹*_))
  --> ⊢ ↑r ^ 2 * … = κ * (↑r ^ 2 * (κ⁻¹ * …))
  have:=kp;dsimp [F];/-> this : 0 < κ  ⊢ ↑r ^ 2 * ∫ (x : ↑(Metric.sphere 0 1)), f (↑r • ↑x) ∂volume.toSphere = … -/ field_simp
lemma polarR {f:Space→ℝ} (h:Integrable f) {R:ℝ} (p:0 ≤ R) (z:∀x,R < ‖x‖→f x=0):∫x,f x=κ*∫r in 0..R,r^2*∫w,f (r•w) ∂σ := by
  rw [polar h,intervalIntegral.integral_of_le p];congr 1
  --> ⊢ ∫ (r : ℝ) in Ioi 0, r ^ 2 * ∫ (w : Space), f (r • w) ∂σ = ∫ (x : ℝ) in Ioc 0 R, x ^ 2 * ∫ (w : Space), f (x • w) ∂σ ∂volume
  apply setIntegral_eq_of_subset_of_forall_diff_eq_zero measurableSet_Ioi Ioc_subset_Ioi_self
  --> ⊢ ∀ x ∈ Ioi 0 \ Ioc 0 R, x ^ 2 * ∫ (w : Space), f (x • w) ∂σ = 0
  rintro r ⟨a,b⟩
  --> r : ℝ;  a : r ∈ Ioi 0;  b : r ∉ Ioc 0 R  ⊢ r ^ 2 * ∫ (w : Space), f (r • w) ∂σ = 0
  rw [scg (g:=fun _=>0) fun x m=>z _ (by rw [norm_smul,m,mul_one,Real.norm_of_nonneg (le_of_lt a)];grind)];/-> ⊢ r ^ 2 * ∫ (x : Space), 0 ∂σ = 0 -/ simp
lemma nsm {r:ℝ} {w:Space} (h:0 ≤ r) (k:‖w‖=1):‖r•w‖=r := by simp [norm_smul,k,h]
lemma icg {f g:ℝ→ℝ} {a b:ℝ} (p:a ≤ b) (h:∀r,a < r→ r < b→f r=g r):∫r in a..b,f r=∫r in a..b,g r := by
  simp only [intervalIntegral.integral_of_le p,integral_Ioc_eq_integral_Ioo]
  exact setIntegral_congr_fun measurableSet_Ioo fun r m=>h r m.1 m.2
lemma polarB {f:Space→ℝ} {R:ℝ} (h:IntegrableOn f (Metric.ball 0 R)) (p:0 ≤ R):∫x in Metric.ball 0 R,f x=κ*∫r in 0..R,r^2*∫w,f (r•w) ∂σ := by
  rw [←integral_indicator measurableSet_ball,polarR (h.integrable_indicator measurableSet_ball) p (fun x m=>by simp [m.not_gt])]
  --> ⊢ κ * ∫ (r : ℝ) in 0..R, r ^ 2 * ∫ (w : Space), (Metric.ball 0 R).indicator f (r • w) ∂σ = …
  congr 1;refine icg p fun r a b=>?_
  --> r : ℝ;  a : 0 < r;  b : r < R
  --> ⊢ r ^ 2 * ∫ (w : Space), (Metric.ball 0 R).indicator f (r • w) ∂σ = r ^ 2 * ∫ (w : Space), f (r • w) ∂σ
  congr 1;/-> ⊢ ∫ (w : Space), (Metric.ball 0 R).indicator f (r • w) ∂σ = ∫ (w : Space), f (r • w) ∂σ -/ exact scg fun x m=>by simp [nsm a.le m,b]
lemma sinv (e:Space≃ₗᵢ[ℝ]Space) {f:Space→ℝ} (h:Continuous f):∫x,f (e x) ∂σ=∫x,f x ∂σ := by
  have a (f:Space→ℝ) (h:Continuous f):∫x in Metric.ball 0 1,f (‖x‖⁻¹•x)=κ*(1/3*∫x,f x ∂σ) := by
    rw [polarB _ zero_le_one,icg (g:=fun r=>r^2*∫x,f x ∂σ) zero_le_one]
    --> ⊢ κ * ∫ (r : ℝ) in 0..1, r ^ 2 * ∫ (x : Space), f x ∂σ = κ * (1 / 3 * ∫ (x : Space), f x ∂σ)
    · norm_num
    --> ⊢ ∀ (r : ℝ), 0 < r → r < 1 → r ^ 2 * ∫ (w : Space), f (‖r • w‖⁻¹ • r • w) ∂σ = r ^ 2 * ∫ (x : Space), f x ∂σ
    · intro r a b;congr 1;/-> r : ℝ;  a : 0 < r;  b : r < 1  ⊢ ∫ (w : Space), f (‖r • w‖⁻¹ • r • w) ∂σ = ∫ (x : Space), f x ∂σ -/ exact scg fun x m=>by simp [nsm a.le m,a.ne']
    --> ⊢ IntegrableOn (fun x => f (‖x‖⁻¹ • x)) (Metric.ball 0 1) volume
    obtain ⟨C,c⟩:=(bdc h).2 _ (isCompact_closedBall 0 1)
    --> C : ℝ;  c : ∀ x ∈ Metric.closedBall 0 1, ‖f x‖ ≤ C
    exact Measure.integrableOn_of_bounded (M:=C) measure_ball_lt_top.ne (Measurable.aestronglyMeasurable (by fun_prop)) (.of_forall fun x=>c _ (by simpa [norm_smul] using inv_mul_le_one))
  have b:=e.measurePreserving.setIntegral_preimage_emb e.toHomeomorph.measurableEmbedding (fun x=>f (‖x‖⁻¹•x)) (Metric.ball 0 1)
  --> b : ∫ (x : Space) in ⇑e ⁻¹' Metric.ball 0 1, f (‖e x‖⁻¹ • e x) ∂volume = ∫ (y : Space) in Metric.ball 0 1, f (‖y‖⁻¹ • y) ∂volume
  have c:=a (fun x=>f (e x)) (by fun_prop)
  --> c : ∫ (x : Space) in Metric.ball 0 1, f (e (‖x‖⁻¹ • x)) = κ * (1 / 3 * ∫ (x : Space), f (e x) ∂σ)
  simp only [map_smul] at c
  --> c : ∫ (x : Space) in Metric.ball 0 1, f (‖x‖⁻¹ • e x) = κ * (1 / 3 * ∫ (x : Space), f (e x) ∂σ)
  simpa [c,a f h,kp.ne'] using b
def LL (i j:Fin 3) (f:Space→ℝ) (x:Space) := x i*pd j f x-x j*pd i f x
@[fun_prop] lemma LLc {f} (h:ContDiff ℝ 1 f) (i j):Continuous (LL i j f) := by unfold LL;fun_prop
lemma LL0 {f} (h:ContDiff ℝ 1 f) (i j):∫x,LL i j f x ∂σ=0 := by
  by_cases n:i=j
  --> n : i = j
  · simp [LL,n]
  --> n : ¬i = j
  let T (t:ℝ) (x:Space):=x+(Real.cos t-1)•(x i•ee i+x j•ee j)+Real.sin t•(x i•ee j-x j•ee i)
  have a t:∫x,f (T t x) ∂σ=∫x,f x ∂σ := by
    let e:Space→ₗᵢ[ℝ]Space:=⟨⟨⟨T t,by intros;simp [T];module⟩,by intros;simp [T];module⟩,by
      --> ⊢ ∀ (x : Space), ‖{ toFun := T t, map_add' := ⋯, map_smul' := ⋯ } x‖ = ‖x‖
      intro x;rw [←sq_eq_sq₀ (norm_nonneg _) (norm_nonneg _),nsq,nsq]
      --> x : Space
      --> ⊢ (… x).ofLp 0 ^ 2 + ({ toFun := T t, map_add' := ⋯, map_smul' := ⋯ } x).ofLp 1 ^ 2 + ({ toFun := T t, map_add' := ⋯, map_smul' := ⋯ } x).ofLp 2 ^ 2 = x.ofLp 0 ^ 2 + x.ofLp 1 ^ 2 + x.ofLp 2 ^ 2
      have:=Real.sin_sq_add_cos_sq t
      --> this : Real.sin t ^ 2 + Real.cos t ^ 2 = 1
      fin_cases i <;> fin_cases j <;> simp [T] at n ⊢ <;> grind⟩
    exact sinv (e.toLinearIsometryEquiv rfl) h.continuous
  have c:=h.continuous_fderiv one_ne_zero
  --> c : Continuous (fderiv ℝ f)
  have b:=sder (f:=fun t x=>f (T t x)) (g:=fun t x=>fderiv ℝ f (T t x) ((-Real.sin t)•(x i•ee i+x j•ee j)+Real.cos t•(x i•ee j-x j•ee i))) (by intro;unfold T;fun_prop) (by unfold T;fun_prop) (fun t x=>(h.differentiable one_ne_zero _).hasFDerivAt.comp_hasDerivAt t (((((Real.hasDerivAt_cos t).sub_const 1).smul_const _).const_add x).add ((Real.hasDerivAt_sin t).smul_const _))) 0
  --> b : HasDerivAt (fun r => ∫ (x : Space), f (T r x) ∂σ) (∫ (x : Space), (fderiv ℝ f (T 0 x)) (-Real.sin 0 • (x.ofLp i • ee i + x.ofLp j • ee j) + Real.cos 0 • (x.ofLp i • ee j - x.ofLp j • ee i)) ∂σ) 0
  simp only [a] at b
  --> b : HasDerivAt (fun r => ∫ (x : Space), f x ∂σ) … 0
  simpa [T,LL,pd] using b.unique (hasDerivAt_const _ _)
lemma pdm {f g} (h:ContDiff ℝ 1 f) (k:ContDiff ℝ 1 g) (i x):pd i (fun x=>f x*g x) x=pd i f x*g x+f x*pd i g x := …  -- left out, as it's much like another proof
lemma pdx (i j x):pd i (fun x=>x j) x=if j=i then 1 else 0 := …  -- left out, as it's much like another proof
lemma ibp {f g} (h:ContDiff ℝ 1 f) (k:ContDiff ℝ 1 g) (i j):∫x,LL i j f x*g x ∂σ= -∫x,f x*LL i j g x ∂σ := by
  rw [eq_neg_iff_add_eq_zero,←integral_add (by sint) (by sint),←LL0 (h.mul k) i j]
  --> ⊢ ∫ (a : Space), LL i j f a * g a + f a * LL i j g a ∂σ = ∫ (x : Space), LL i j (fun x => f x * g x) x ∂σ
  exact scg fun x _=>by simp only [LL,pdm h k];/-> x : Space;  x✝ : ‖x‖ = 1  ⊢ (x.ofLp i * pd j f x - x.ofLp j * pd i f x) * g x + f x * (x.ofLp i * pd j g x - x.ofLp j * pd i g x) = x.ofLp i * (pd j f x * g x + f x * pd j g x) - x.ofLp j * (pd i f x * g x + f x * pd i g x) -/ ring
section
open MvPolynomial
abbrev Po:=MvPolynomial (Fin 3) ℝ
def ev (p:Po) (x:Space):ℝ:=eval (fun i=>x i) p
@[fun_prop] lemma evd (p):ContDiff ℝ 1 (ev p) := by
  unfold ev;induction p using MvPolynomial.induction_on <;> simp <;> fun_prop
@[fun_prop] lemma evc (p):Continuous (ev p) := (evd p).continuous
lemma pde (p i x):pd i (ev p) x=ev (pderiv i p) x := …  -- left out, as it's proved elsewhere
def LP (i j:Fin 3):Po→ₗ[ℝ]Po:=(LinearMap.mulLeft ℝ (X i)).comp (pderiv j).toLinearMap-(LinearMap.mulLeft ℝ (X j)).comp (pderiv i).toLinearMap
lemma LPa (i j p):LP i j p=X i*pderiv j p-X j*pderiv i p := rfl
lemma LLe (i j p):LL i j (ev p)=ev (LP i j p) := by ext;/-> x✝ : Space  ⊢ LL i j (ev p) x✝ = ev ((LP i j) p) x✝ -/ simp [LL,pde,LPa,ev]
def AP:Po→ₗ[ℝ]Po:= -∑k:Fin 3×Fin 3,(LP k.1 k.2).comp (LP k.1 k.2)
def II (f g:Space→ℝ):=∫x,f x*g x ∂σ
def DI (f g:Space→ℝ):=∑k:Fin 3×Fin 3,II (LL k.1 k.2 f) (LL k.1 k.2 g)
lemma IIs (f g):II f g=II g f := by simp [II,mul_comm]
lemma DIs (f g):DI f g=DI g f := Finset.sum_congr rfl fun _ _=>IIs _ _
def IL {f:Space→ℝ} (h:Continuous f):Po→ₗ[ℝ]ℝ where
  toFun p:=II f (ev p)
  map_add' p q:=by unfold II;rw [←integral_add (by sint) (by sint)];/-> ⊢ ∫ (x : Space), f x * ev (p + q) x ∂σ = ∫ (a : Space), f a * ev p a + f a * ev q a ∂σ -/ simp [ev,mul_add]
  map_smul' c p:=by simp [II,ev,mul_left_comm _ c,integral_const_mul]
lemma DA {f} (h:ContDiff ℝ 1 f) (p):DI f (ev p)=IL h.continuous (AP p) := by
  simp only [DI,II,LLe,ibp h (evd _),AP,LinearMap.neg_apply,LinearMap.sum_apply,map_neg,map_sum,Finset.sum_neg_distrib];/-> ⊢ -∑ x, ∫ (x_1 : Space), f x_1 * ev ((LP x.1 x.2) ((LP x.1 x.2) p)) x_1 ∂σ = -∑ x, (IL ⋯) ((LP x.1 x.2 ∘ₗ LP x.1 x.2) p) -/ rfl
def lam (n:ℕ):ℝ:=2*n*(n+1)
lemma lamm:StrictMono lam := fun a b h=>by unfold lam;gcongr
def R2:Po:=X 0*X 0+X 1*X 1+X 2*X 2
lemma APR (p):AP (R2*p)=R2*AP p := by
  have a i:pderiv i R2=2*X i := by fin_cases i <;> simp [R2] <;> ring
  have b i j p:LP i j (R2*p)=R2*LP i j p := by simp [LPa,a];/-> ⊢ X i * (R2 * (pderiv j) p + p * (2 * X j)) - X j * (R2 * (pderiv i) p + p * (2 * X i)) = R2 * (X i * (pderiv j) p - X j * (pderiv i) p) -/ ring
  simp [AP,b,Finset.mul_sum]
lemma APH {p:Po} {n} (h:p.IsHomogeneous n):AP p=lam n•p-(2:ℝ)•(R2*∑i,pderiv i (pderiv i p)) := by
  let E (p:Po):=∑i,X i*pderiv i p
  have a:AP p=(2:ℝ)•(E (E p)+E p-R2*∑i,pderiv i (pderiv i p)) := by
    rw [two_smul];simp [AP,E,R2,LPa,Fintype.sum_prod_type,Fin.sum_univ_three];ring
  have b:E p=n•p:=h.sum_X_mul_pderiv
  have c:E (n•p)=n•E p := by simp only [E,map_nsmul,mul_smul_comm,Finset.smul_sum]
  rw [a,b,c,b,lam];/-> ⊢ 2 • (n • n • p + n • p - R2 * ∑ i, (pderiv i) ((pderiv i) p)) = (2 * ↑n * (↑n + 1)) • p - … -/ module
lemma decomp (F:Po→ₗ[ℝ]ℝ) (r:∀p,F (R2*p)=F p) (o:∀n ≤ 1,∀p:Po,p.IsHomogeneous n→F p=0) (p:Po):∃c:ℕ→₀Po,(∀l,AP (c l)=lam l•c l ∧ (l ≤ 1→F (c l)=0)) ∧ ∑l∈c.support,c l=p := by
  let E (l:ℕ):Submodule ℝ Po:=
    { carrier:={p|AP p=lam l•p ∧ (l ≤ 1→F p=0)}
      zero_mem':=by simp
      add_mem':=fun a b=>⟨by simp [a.1,b.1],fun h=>by simp [a.2 h,b.2 h]⟩
      smul_mem':=fun c p a=>⟨by rw [map_smul,a.1,smul_comm],fun h=>by simp [a.2 h]⟩ }
  let S (n:ℕ):=⨆l < n,E l
  have m {l n} (h:l < n):E l ≤ S n:=le_iSup₂ (f:=fun l (_:l < n)=>E l) l h
  have a n:∀p:Po,p.IsHomogeneous n→p∈S (n+1) := by
    induction n using Nat.strong_induction_on with | _ n ih =>
    --> ih : ∀ m < n, ∀ (p : Po), IsHomogeneous p m → p ∈ S (m + 1)
    intro p h
    --> h : IsHomogeneous p n
    have d:∑i,pderiv i (pderiv i p)∈S n := by
      refine Submodule.sum_mem _ fun i _=>?_
      --> i : Fin 3;  x✝ : i ∈ Finset.univ
      rcases n with _|n
      --> ih : ∀ m < 0, ∀ (p : Po), IsHomogeneous p m → p ∈ S (m + 1);  h : IsHomogeneous p 0
      --> ⊢ (pderiv i) ((pderiv i) p) ∈ S 0
      · rw [totalDegree_eq_zero_iff_eq_C.1 (Nat.le_zero.1 h.totalDegree_le)];/-> ⊢ (pderiv i) ((pderiv i) (C (coeff 0 p))) ∈ S 0 -/ simp
      --> ih : ∀ m < n + 1, ∀ (p : Po), IsHomogeneous p m → p ∈ S (m + 1);  h : IsHomogeneous p (n + 1)
      --> ⊢ (pderiv i) ((pderiv i) p) ∈ S (n + 1)
      exact (show S (n+1-1-1+1) ≤ S (n+1) from iSup₂_le fun l k=>m (by omega)) (ih _ (by omega) _ h.pderiv.pderiv)
    have e:S n ≤ ((S n).map (lam n•LinearMap.id-AP)).comap (LinearMap.mulLeft ℝ R2) := iSup₂_le fun l k q v=>by
      --> l : ℕ;  k : l < n;  q : Po;  v : q ∈ E l
      --> ⊢ q ∈ Submodule.comap (LinearMap.mulLeft ℝ R2) (Submodule.map (lam n • LinearMap.id - AP) (S n))
      have w:R2*q∈E l:=⟨by simp [APR,v.1],by simpa [r] using v.2⟩
      refine ⟨(lam n-lam l)⁻¹•(R2*q),Submodule.smul_mem _ _ (m k w),?_⟩
      --> ⊢ (lam n • LinearMap.id - AP) ((lam n - lam l)⁻¹ • (R2 * q)) = (LinearMap.mulLeft ℝ R2) q
      rw [map_smul,inv_smul_eq_iff₀ (sub_pos.2 (lamm k)).ne']
      --> ⊢ (lam n • LinearMap.id - AP) (R2 * q) = (lam n - lam l) • (LinearMap.mulLeft ℝ R2) q
      simp [w.1,sub_smul]
    obtain ⟨t,u,v⟩:=e d
    --> t : Po;  u : t ∈ ↑(S n)
    --> v : (lam n • LinearMap.id - AP) t = (LinearMap.mulLeft ℝ R2) (∑ i, (pderiv i) ((pderiv i) p))
    change lam n•t-AP t=R2*_ at v
    --> v : lam n • t - AP t = R2 * ∑ i, (pderiv i) ((pderiv i) p)
    have w:p-(2:ℝ)•t∈E n:=⟨by rw [map_sub,map_smul,APH h,←v];module,fun k=>by
      --> k : n ≤ 1  ⊢ F (p - 2 • t) = 0
      have:F t=0:=(show S n ≤ LinearMap.ker F from iSup₂_le fun l j q v=>v.2 (by omega)) u
      simp [this,o n k p h]⟩
    simpa using add_mem (m n.lt_succ_self w) (Submodule.smul_mem _ (2:ℝ) ((show S n ≤ S (n+1) from iSup₂_le fun l k=>m (by omega)) u))
  apply (Submodule.mem_iSup_iff_exists_finsupp E p).1
  --> ⊢ p ∈ iSup E
  rw [←sum_homogeneousComponent p]
  --> ⊢ ∑ i ∈ Finset.range (totalDegree p + 1), (homogeneousComponent i) p ∈ iSup E
  exact Submodule.sum_mem _ fun n _=>(show S (n+1) ≤ iSup E from iSup₂_le fun l _=>le_iSup E l) (a n _ (homogeneousComponent_isHomogeneous _ _))
lemma IIq {f g} (h:Continuous f) (k:Continuous g) (c:ℝ):∫x,(f x-c*g x)^2 ∂σ=II f f-2*c*II f g+c^2*II g g := by
  simp only [II,←integral_const_mul]
  --> ⊢ … = ∫ (x : Space), f x * f x ∂σ - ∫ (a : Space), 2 * c * (f a * g a) ∂σ + ∫ (a : Space), c ^ 2 * (g a * g a) ∂σ
  rw [←integral_sub (by sint) (by sint),←integral_add (by sint) (by sint)]
  --> ⊢ … = ∫ (a : Space), f a * f a - 2 * c * (f a * g a) + c ^ 2 * (g a * g a) ∂σ
  exact scg fun _ _=>by ring
lemma dens {f:Space→ℝ} (h:Continuous f) {e:ℝ} (p:0 < e):∃q,∀x,‖x‖=1→|f x-ev q x| < e := by
  let φ:Po→ₐ[ℝ]C(Space,ℝ):=aeval fun i=>⟨fun x=>x i,by fun_prop⟩
  have a q x:φ q x=ev q x := by
    induction q using MvPolynomial.induction_on <;> simp_all [φ,ev]
  obtain ⟨g,⟨q,rfl⟩,k⟩:=ContinuousMap.exists_mem_subalgebra_near_continuous_of_isCompact_of_separatesPoints (A:=φ.range) (by
    --> ⊢ φ.range.SeparatesPoints
    intro x y n
    --> x y : Space;  n : x ≠ y  ⊢ ∃ f ∈ (fun f => ⇑f) '' ↑φ.range, f x ≠ f y
    obtain ⟨i,k⟩:∃i,x i≠y i := by contrapose! n;ext;/-> n : ∀ (i : Fin 3), x.ofLp i = y.ofLp i;  i✝ : Fin 3  ⊢ x.ofLp i✝ = y.ofLp i✝ -/ apply n
    exact ⟨_,⟨φ (X i),⟨X i,rfl⟩,rfl⟩,by simpa [a,ev] using k⟩) ⟨f,h⟩ (isCompact_sphere 0 1) p
  --> q : Po
  --> k : ∀ x ∈ Metric.sphere 0 1, ‖(φ.toRingHom q) x - { toFun := f, continuous_toFun := h } x‖ < e
  exact ⟨q,fun x m=>by simpa [a,abs_sub_comm] using k x (by simpa using m)⟩
lemma gap0 {f} (h:ContDiff ℝ 1 f) (o:IL h.continuous 1=0) (o1:∀i,IL h.continuous (X i)=0):12*II f f ≤ DI f f := by
  have a p:24*II f (ev p)-12*II (ev p) (ev p) ≤ DI f f := by
    obtain ⟨c,e,s⟩:=decomp (IL h.continuous) (fun p=>scg fun x m=>by
      --> x : Space;  m : ‖x‖ = 1  ⊢ f x * ev (R2 * p) x = f x * ev p x
      have:=nsq x;simp [m] at this;simp [ev,R2,←sq,←this]) (by
      --> ⊢ ∀ n ≤ 1, ∀ (p : Po), IsHomogeneous p n → (IL ⋯) p = 0
      intro n k p u;interval_cases n
      --> n : ℕ;  k : 0 ≤ 1;  u : IsHomogeneous p 0
      · rw [totalDegree_eq_zero_iff_eq_C.1 (Nat.le_zero.1 u.totalDegree_le),C_eq_smul_one,map_smul,o,smul_zero]
      --> n : ℕ;  k : 1 ≤ 1;  u : IsHomogeneous p 1
      have:homogeneousSubmodule (Fin 3) ℝ 1 ≤ LinearMap.ker (IL h.continuous) := by
        rw [homogeneousSubmodule_one_eq_span_X,Submodule.span_le];rintro _ ⟨i,rfl⟩;/-> i : Fin 3  ⊢ X i ∈ ↑(IL ⋯).ker -/ exact o1 i
      exact this u) p
    --> c : ℕ →₀ Po;  e : ∀ (l : ℕ), AP (c l) = lam l • c l ∧ (l ≤ 1 → (IL ⋯) (c l) = 0)
    --> s : ∑ l ∈ c.support, c l = p
    let B p q:=IL (evc p) q
    have sy p q:B p q=B q p:=IIs _ _
    have ort i j (n:i≠j):B (c i) (c j)=0 := by
      have:=DIs (ev (c i)) (ev (c j))
      --> this : DI (ev (c i)) (ev (c j)) = DI (ev (c j)) (ev (c i))
      simp only [DA (evd _),(e _).1,map_smul] at this
      --> this : lam j • (IL ⋯) (c j) = lam i • (IL ⋯) (c i)
      change _*B _ _=_*B _ _ at this
      --> this : lam j * B (c i) (c j) = lam i * B (c j) (c i)
      rw [sy (c j)] at this
      --> this : lam j * B (c i) (c j) = lam i * B (c i) (c j)
      exact (mul_eq_mul_right_iff.1 this).resolve_left (lamm.injective.ne n.symm)
    have po l (m:l∈c.support):0 ≤ B p (c l) := by
      rw [sy,←s];unfold B;rw [map_sum,Finset.sum_eq_single_of_mem l m fun j _ n=>ort l j n.symm]
      --> ⊢ 0 ≤ B (c l) (c l)
      exact integral_nonneg fun _=>mul_self_nonneg _
    let q:=∑l∈c.support,(if l ≤ 1 then 0 else (lam l)⁻¹)•c l
    have aq:AP q=∑l∈c.support,if l ≤ 1 then 0 else c l := by
      rw [map_sum];refine Finset.sum_congr rfl fun l _=>?_
      --> l : ℕ;  x✝ : l ∈ c.support  ⊢ AP ((if l ≤ 1 then 0 else (lam l)⁻¹) • c l) = if l ≤ 1 then 0 else c l
      split_ifs with k
      --> k : l ≤ 1  ⊢ AP (0 • c l) = 0
      · simp
      --> k : ¬l ≤ 1  ⊢ AP ((lam l)⁻¹ • c l) = c l
      have:0 < l:=by omega
      rw [map_smul,(e l).1,inv_smul_smul₀ (by unfold lam;/-> ⊢ 2 * ↑l * (↑l + 1) ≠ 0 -/ positivity)]
    have u:DI f (ev q)=II f (ev p) := by
      change _=IL h.continuous p
      --> ⊢ DI f (ev q) = (IL ⋯) p
      rw [DA h,aq,←s,map_sum,map_sum];refine Finset.sum_congr rfl fun l _=>?_
      --> l : ℕ;  x✝ : l ∈ c.support  ⊢ (IL ⋯) (if l ≤ 1 then 0 else c l) = (IL ⋯) (c l)
      split_ifs with k
      --> k : l ≤ 1  ⊢ (IL ⋯) 0 = (IL ⋯) (c l)
      · simp [(e l).2 k]
      --> k : ¬l ≤ 1  ⊢ (IL ⋯) (c l) = (IL ⋯) (c l)
      rfl
    have v:12*DI (ev q) (ev q) ≤ II (ev p) (ev p) := by
      change _ ≤ IL (evc p) p
      --> ⊢ 12 * DI (ev q) (ev q) ≤ (IL ⋯) p
      conv_rhs => arg 2;rw [←s]
      --> ⊢ 12 * DI (ev q) (ev q) ≤ (IL ⋯) (∑ l ∈ c.support, c l)
      rw [DA (evd _),aq,map_sum,map_sum,Finset.mul_sum];refine Finset.sum_le_sum fun l m=>?_
      --> l : ℕ;  m : l ∈ c.support  ⊢ 12 * (IL ⋯) (if l ≤ 1 then 0 else c l) ≤ (IL ⋯) (c l)
      split_ifs with k
      --> k : l ≤ 1  ⊢ 12 * (IL ⋯) 0 ≤ (IL ⋯) (c l)
      · simpa using po l m
      --> k : ¬l ≤ 1  ⊢ 12 * (IL ⋯) (c l) ≤ (IL ⋯) (c l)
      change 12*B q _ ≤ B p _
      --> ⊢ 12 * B q (c l) ≤ B p (c l)
      have:B q (c l)=(lam l)⁻¹*B p (c l) := by
        rw [sy q,sy p,←s];simp only [B,q,map_sum,map_smul,Finset.mul_sum]
        --> ⊢ ∑ x ∈ c.support, (if x ≤ 1 then 0 else (lam x)⁻¹) • (IL ⋯) (c x) = ∑ i ∈ c.support, (lam l)⁻¹ * (IL ⋯) (c i)
        refine Finset.sum_congr rfl fun j _=>?_
        --> j : ℕ;  x✝ : j ∈ c.support
        --> ⊢ (if j ≤ 1 then 0 else (lam j)⁻¹) • (IL ⋯) (c j) = (lam l)⁻¹ * (IL ⋯) (c j)
        by_cases n:l=j
        --> n : l = j
        · subst n;/-> ⊢ (if l ≤ 1 then 0 else (lam l)⁻¹) • (IL ⋯) (c l) = (lam l)⁻¹ * (IL ⋯) (c l) -/ simp [k]
        --> n : ¬l = j
        · have:=ort l j n;simp only [B] at this;/-> this : (IL ⋯) (c j) = 0 -/ simp [this]
      rw [this,←mul_assoc];apply mul_le_of_le_one_left (po l m)
      --> ⊢ 12 * (lam l)⁻¹ ≤ 1
      have:12 ≤ lam l:=le_trans (by norm_num [lam]) (lamm.monotone (show 2 ≤ l by omega))
      exact div_le_one_of_le₀ this (by linarith)
    have w:0 ≤ DI f f-2*12*DI f (ev q)+12^2*DI (ev q) (ev q) := by
      simp only [DI,Finset.mul_sum,←Finset.sum_sub_distrib,←Finset.sum_add_distrib]
      --> ⊢ 0 ≤ ∑ x, (II (LL x.1 x.2 f) (LL x.1 x.2 f) - 2 * 12 * II (LL x.1 x.2 f) (LL x.1 x.2 (ev q)) + 12 ^ 2 * II (LL x.1 x.2 (ev q)) (LL x.1 x.2 (ev q)))
      refine Finset.sum_nonneg fun k _=>?_
      --> k : Fin 3 × Fin 3;  x✝ : k ∈ Finset.univ
      --> ⊢ 0 ≤ II (LL k.1 k.2 f) (LL k.1 k.2 f) - 2 * 12 * II (LL k.1 k.2 f) (LL k.1 k.2 (ev q)) + 12 ^ 2 * II (LL k.1 k.2 (ev q)) (LL k.1 k.2 (ev q))
      rw [←IIq (LLc h _ _) (LLc (evd _) _ _)];/-> ⊢ 0 ≤ ∫ (x : Space), (LL k.1 k.2 f x - 12 * LL k.1 k.2 (ev q) x) ^ 2 ∂σ -/ positivity
    linarith
  refine le_of_forall_pos_le_add fun e p=>?_
  --> e : ℝ;  p : 0 < e  ⊢ 12 * II f f ≤ DI f f + e
  obtain ⟨q,k⟩:=dens h.continuous (show 0 < √(e/12) by positivity)
  --> q : Po;  k : ∀ (x : Space), ‖x‖ = 1 → |f x - ev q x| < √(e / 12)
  have b:∫x,(f x-1*ev q x)^2 ∂σ ≤ ∫x,e/12 ∂σ:=integral_mono_ae (by sint) (by sint) (sae.mono fun x m=>by simpa using ((Real.lt_sqrt (abs_nonneg _)).1 (k x m)).le)
  rw [IIq h.continuous (evc _)] at b
  --> b : II f f - 2 * 1 * II f (ev q) + 1 ^ 2 * II (ev q) (ev q) ≤ ∫ (x : Space), e / 12 ∂σ
  simp at b;/-> b : II f f - 2 * II f (ev q) + II (ev q) (ev q) ≤ e / 12 -/ linarith [a q]
lemma mrec (n:ℕ):(n+3)*∫x,x 0^(n+2) ∂σ=(n+1)*∫x,x 0^n ∂σ := by
  have a:=congrArg₂ (·+·) (LL0 (evd (X 0^(n+1)*X 1)) 0 1) (LL0 (evd (X 0^(n+1)*X 2)) 0 2)
  --> a : ∫ (x : Space), LL 0 1 (ev (X 0 ^ (n + 1) * X 1)) x ∂σ + ∫ (x : Space), LL 0 2 (ev (X 0 ^ (n + 1) * X 2)) x ∂σ = 0 + 0
  simp only [LLe,add_zero] at a
  --> a : ∫ (x : Space), ev ((LP 0 1) (X 0 ^ (n + 1) * X 1)) x ∂σ + ∫ (x : Space), ev ((LP 0 2) (X 0 ^ (n + 1) * X 2)) x ∂σ = 0
  rw [←integral_add (by sint) (by sint)] at a
  --> a : ∫ (a : Space), ev ((LP 0 1) (X 0 ^ (n + 1) * X 1)) a + ev ((LP 0 2) (X 0 ^ (n + 1) * X 2)) a ∂σ = 0
  rw [←sub_eq_zero,←integral_const_mul,←integral_const_mul,←integral_sub (by sint) (by sint)]
  --> ⊢ ∫ (a : Space), (↑n + 3) * a.ofLp 0 ^ (n + 2) - (↑n + 1) * a.ofLp 0 ^ n ∂σ = 0
  refine (scg fun x m=>?_).trans a
  --> x : Space;  m : ‖x‖ = 1
  --> ⊢ (↑n + 3) * x.ofLp 0 ^ (n + 2) - (↑n + 1) * x.ofLp 0 ^ n = ev ((LP 0 1) (X 0 ^ (n + 1) * X 1)) x + ev ((LP 0 2) (X 0 ^ (n + 1) * X 2)) x
  have:=nsq x;rw [m] at this
  --> this : 1 ^ 2 = x.ofLp 0 ^ 2 + x.ofLp 1 ^ 2 + x.ofLp 2 ^ 2
  simp [ev,LPa];/-> ⊢ … = x.ofLp 0 * x.ofLp 0 ^ (n + 1) - x.ofLp 1 * (x.ofLp 1 * ((↑n + 1) * x.ofLp 0 ^ n)) + (x.ofLp 0 * x.ofLp 0 ^ (n + 1) - x.ofLp 2 * (x.ofLp 2 * ((↑n + 1) * x.ofLp 0 ^ n))) -/ linear_combination -(n+1)*x 0^n*this
lemma m1 (i):∫x,x i ∂σ=0 := by
  have:=sinv (.neg ℝ) (f:=fun x=>x i) (by fun_prop)
  --> this : ∫ (x : Space), ((LinearIsometryEquiv.neg ℝ) x).ofLp i ∂σ = ∫ (x : Space), x.ofLp i ∂σ
  simp [integral_neg] at this;/-> this : -∫ (a : Space), a.ofLp i ∂σ = ∫ (a : Space), a.ofLp i ∂σ -/ linarith
lemma mom (n:ℕ):∫x,x 0^n ∂σ=(∫t in (-1:ℝ)..1,t^n)/2 := by
  induction n using Nat.twoStepInduction with
  --> ⊢ ∫ (x : Space), x.ofLp 0 ^ 0 ∂σ = (∫ (t : ℝ) in -1..1, t ^ 0) / 2
  | zero => norm_num
  --> ⊢ ∫ (x : Space), x.ofLp 0 ^ 1 ∂σ = (∫ (t : ℝ) in -1..1, t ^ 1) / 2
  | one => simp [m1]
  | more n h _ =>
    --> h : ∫ (x : Space), x.ofLp 0 ^ n ∂σ = (∫ (t : ℝ) in -1..1, t ^ n) / 2
    --> a✝ : ∫ (x : Space), x.ofLp 0 ^ (n + 1) ∂σ = (∫ (t : ℝ) in -1..1, t ^ (n + 1)) / 2
    --> ⊢ ∫ (x : Space), x.ofLp 0 ^ (n + 2) ∂σ = (∫ (t : ℝ) in -1..1, t ^ (n + 2)) / 2
    have:=mrec n;rw [h] at this
    --> this : (↑n + 3) * ∫ (x : Space), x.ofLp 0 ^ (n + 2) ∂σ = (↑n + 1) * ((∫ (t : ℝ) in -1..1, t ^ n) / 2)
    generalize ∫x,x 0^(n+2) ∂σ=z at *
    --> z : ℝ;  this : (↑n + 3) * z = (↑n + 1) * ((∫ (t : ℝ) in -1..1, t ^ n) / 2)
    --> ⊢ z = (∫ (t : ℝ) in -1..1, t ^ (n + 2)) / 2
    simp only [integral_pow] at this ⊢;simp [pow_succ] at this ⊢;field_simp at this ⊢;/-> this : (↑n + 3) * z * 2 = 1 + (-1) ^ n  ⊢ z * 2 * (↑n + 2 + 1) = 1 + (-1) ^ n -/ linarith
lemma arch0 {f:ℝ→ℝ} (h:Continuous f):∫x,f (x 0) ∂σ=(∫t in (-1:ℝ)..1,f t)/2 := by
  have a (p:Polynomial ℝ):∫x,p.eval (x 0) ∂σ=(∫t in (-1:ℝ)..1,p.eval t)/2 := by
    induction p using Polynomial.induction_on' with
    --> q : Polynomial ℝ
    --> a : ∫ (x : Space), Polynomial.eval (x.ofLp 0) p ∂σ = (∫ (t : ℝ) in -1..1, Polynomial.eval t p) / 2
    --> b : ∫ (x : Space), Polynomial.eval (x.ofLp 0) q ∂σ = (∫ (t : ℝ) in -1..1, Polynomial.eval t q) / 2
    --> ⊢ ∫ (x : Space), Polynomial.eval (x.ofLp 0) (p + q) ∂σ = (∫ (t : ℝ) in -1..1, Polynomial.eval t (p + q)) / 2
    | add p q a b => simp only [Polynomial.eval_add];/-> ⊢ ∫ (x : Space), Polynomial.eval (x.ofLp 0) p + Polynomial.eval (x.ofLp 0) q ∂σ = (∫ (t : ℝ) in -1..1, Polynomial.eval t p + Polynomial.eval t q) / 2 -/ rw [integral_add (by sint) (by sint),intervalIntegral.integral_add (bdc p.continuous).ii (bdc q.continuous).ii,a,b,add_div]
    --> n : ℕ;  a : ℝ
    --> ⊢ ∫ (x : Space), Polynomial.eval (x.ofLp 0) ((Polynomial.monomial n) a) ∂σ = (∫ (t : ℝ) in -1..1, Polynomial.eval t ((Polynomial.monomial n) a)) / 2
    | monomial n a => simp [integral_const_mul,mom,mul_div_assoc]
  refine eq_of_forall_dist_le fun e p=>?_
  --> e : ℝ;  p : e > 0  ⊢ dist (∫ (x : Space), f (x.ofLp 0) ∂σ) ((∫ (t : ℝ) in -1..1, f t) / 2) ≤ e
  obtain ⟨q,k⟩:=exists_polynomial_near_of_continuousOn (-1) 1 f h.continuousOn (e/2) (by positivity)
  --> q : Polynomial ℝ;  k : ∀ x ∈ Icc (-1) 1, |Polynomial.eval x q - f x| < e / 2
  have b:=norm_integral_le_of_norm_le_const (f:=fun x:Space=>q.eval (x 0)-f (x 0)) (sae.mono fun x m=>(k _ (abs_le.1 ((PiLp.norm_apply_le x 0).trans m.le))).le)
  --> b : ‖∫ (x : Space), Polynomial.eval (x.ofLp 0) q - f (x.ofLp 0) ∂σ‖ ≤ e / 2 * σ.real univ
  have c:=intervalIntegral.norm_integral_le_of_norm_le_const (a:= -1) (b:=1) (f:=fun t=>q.eval t-f t) fun t m=>(k t (by simpa using uIoc_subset_uIcc m)).le
  --> c : ‖∫ (x : ℝ) in -1..1, Polynomial.eval x q - f x‖ ≤ e / 2 * |1 - -1|
  rw [integral_sub (by sint) (by sint),a] at b
  --> b : ‖(∫ (t : ℝ) in -1..1, Polynomial.eval t q) / 2 - ∫ (a : Space), f (a.ofLp 0) ∂σ‖ ≤ e / 2 * σ.real univ
  rw [intervalIntegral.integral_sub (bdc q.continuous).ii (bdc h).ii] at c
  --> c : ‖(∫ (x : ℝ) in -1..1, Polynomial.eval x q) - ∫ (x : ℝ) in -1..1, f x‖ ≤ e / 2 * |1 - -1|
  norm_num [abs_le,Real.dist_eq] at b c ⊢;/-> b : ∫ (a : Space), f (a.ofLp 0) ∂σ ≤ … + e / 2 ∧ (∫ (t : ℝ) in -1..1, Polynomial.eval t q) / 2 ≤ e / 2 + ∫ (a : Space), f (a.ofLp 0) ∂σ;  c : ∫ (x : ℝ) in -1..1, f x ≤ … + e ∧ ∫ (x : ℝ) in -1..1, Polynomial.eval x q ≤ e + ∫ (x : ℝ) in -1..1, f x  ⊢ (∫ (t : ℝ) in -1..1, f t) / 2 ≤ ∫ (x : Space), f (x.ofLp 0) ∂σ + e ∧ ∫ (x : Space), f (x.ofLp 0) ∂σ ≤ e + (∫ (t : ℝ) in -1..1, f t) / 2 -/ constructor <;> linarith
lemma arch {f:ℝ→ℝ} (h:Continuous f) {w:Space} (m:‖w‖=1):∫x,f (inner ℝ w x) ∂σ=(∫t in (-1:ℝ)..1,f t)/2 := by
  obtain ⟨e,k⟩:∃e:Space≃ₗᵢ[ℝ]Space,e w=ee 0:=⟨_,Submodule.reflection_sub (by simp [m])⟩
  rw [←arch0 h,←sinv e (f:=fun x=>f (x 0)) (by fun_prop)]
  --> ⊢ ∫ (x : Space), f (inner ℝ w x) ∂σ = ∫ (x : Space), f ((e x).ofLp 0) ∂σ
  refine scg fun x _=>?_
  --> x : Space;  x✝ : ‖x‖ = 1  ⊢ f (inner ℝ w x) = f ((e x).ofLp 0)
  rw [←e.inner_map_map,k];/-> ⊢ f (inner ℝ (ee 0) (e x)) = f ((e x).ofLp 0) -/ simp [EuclideanSpace.inner_single_left]
lemma m2 (i j):∫x,x i*x j ∂σ=if i=j then 1/3 else 0 := by
  split_ifs with h
  --> h : i = j  ⊢ ∫ (x : Space), x.ofLp i * x.ofLp j ∂σ = 1 / 3
  · have:=arch (continuous_pow 2) (w:=ee j) (by simp)
    --> this : ∫ (x : Space), inner ℝ (ee j) x ^ 2 ∂σ = (∫ (t : ℝ) in -1..1, t ^ 2) / 2
    norm_num [EuclideanSpace.inner_single_left] at this;/-> this : ∫ (x : Space), x.ofLp j ^ 2 ∂σ = 1 / 3 -/ simpa [h,sq] using this
  --> h : ¬i = j  ⊢ ∫ (x : Space), x.ofLp i * x.ofLp j ∂σ = 0
  have:=LL0 (evd (X j*X j)) i j
  --> this : ∫ (x : Space), LL i j (ev (X j * X j)) x ∂σ = 0
  have b:∫x,2*(x i*x j) ∂σ=0:=(scg fun x _=>by simp [LLe,LPa,ev,Ne.symm h];ring).trans this
  simpa [integral_const_mul] using b
def YP:Fin 4→Po:=Fin.cases 1 fun i=>√3•X i
def YY (a:Fin 4):=ev (YP a)
def la:Fin 4→ℕ:=Fin.cases 0 fun _=>1
@[simp] lemma Y0:YY 0=fun _=>1 := by ext;/-> x✝ : Space  ⊢ YY 0 x✝ = 1 -/ simp [YY,YP,ev]
@[simp] lemma Y1 (i:Fin 3):YY i.succ=fun x=>√3*x i := by ext;/-> x✝ : Space  ⊢ YY i.succ x✝ = √3 * x✝.ofLp i -/ simp [YY,YP,ev]
@[fun_prop] lemma Yd (a):ContDiff ℝ 1 (YY a):=evd _
@[fun_prop] lemma Yc (a):Continuous (YY a):=evc _
lemma Yo (a b):II (YY a) (YY b)=if a=b then 1 else 0 := by
  cases a using Fin.cases <;> cases b using Fin.cases <;> simp [II,mul_mul_mul_comm (√3),integral_const_mul,m1,m2,(Fin.succ_ne_zero _).symm]
lemma YA (a):AP (YP a)=lam (la a)•YP a := by
  cases a using Fin.cases with
  --> ⊢ AP (YP 0) = lam (la 0) • YP 0
  | zero => simp [YP,la,APH (isHomogeneous_one _ _)]
  | succ i =>
    --> i : Fin 3  ⊢ AP (YP i.succ) = lam (la i.succ) • YP i.succ
    have (j:Fin 3):pderiv j (pderiv j (X i:Po))=0 := by by_cases h:i=j <;> simp [h]
    simp only [YP,la,Fin.cases_succ,map_smul,APH (isHomogeneous_X _ i),this];simp;/-> ⊢ √3 • lam 1 • X i = lam 1 • √3 • X i -/ module
def rem (f:Space→ℝ) (x:Space):=f x-∑a,II f (YY a)*YY a x
@[fun_prop] lemma remc {f} (h:Continuous f):Continuous (rem f) := by unfold rem;/-> ⊢ Continuous fun x => f x - ∑ a, II f (YY a) * YY a x -/ fun_prop
lemma Irem {f g} (h:Continuous f) (k:Continuous g):II g (rem f)=II g f-∑a,II f (YY a)*II g (YY a) := by
  rw [II];simp only [rem,mul_sub,Finset.mul_sum,mul_left_comm (g _)]
  --> ⊢ ∫ (x : Space), g x * f x - ∑ x_1, II f (YY x_1) * (g x * YY x_1 x) ∂σ = …
  rw [integral_sub (by sint) (by sint),integral_finset_sum _ (by sint)];simp only [integral_const_mul];/-> ⊢ ∫ (a : Space), g a * f a ∂σ - ∑ x, II f (YY x) * ∫ (a : Space), g a * YY x a ∂σ = … -/ rfl
lemma remo {f} (h:Continuous f) (a):II (rem f) (YY a)=0 := by
  rw [IIs,Irem h (Yc a)];/-> ⊢ II (YY a) f - ∑ a_1, II f (YY a_1) * II (YY a) (YY a_1) = 0 -/ simp [Yo,IIs _ f]
lemma pyth {f} (h:Continuous f):II f f=II (rem f) (rem f)+∑a,II f (YY a)^2 := by
  rw [Irem h (remc h),IIs (rem f) f,Irem h h];/-> ⊢ II f f = II f f - ∑ a, II f (YY a) * II f (YY a) - ∑ a, II f (YY a) * II (rem f) (YY a) + ∑ a, II f (YY a) ^ 2 -/ simp [remo h,sq]
lemma gap {f} (h:ContDiff ℝ 1 f):12*II (rem f) (rem f)+∑a,lam (la a)*II f (YY a)^2 ≤ DI f f := by
  have k:ContDiff ℝ 1 (rem f) := by unfold rem;/-> ⊢ ContDiff ℝ 1 fun x => f x - ∑ a, II f (YY a) * YY a x -/ fun_prop
  have o a:IL k.continuous (YP a)=0:=remo h.continuous a
  have a:=gap0 k (o 0) fun i=>by simpa [YP] using o i.succ
  --> a : 12 * II (rem f) (rem f) ≤ DI (rem f) (rem f)
  let p:=∑a,II f (YY a)•YP a
  have e:rem f=f-ev p := by ext;/-> x✝ : Space  ⊢ rem f x✝ = (f - ev p) x✝ -/ simp [rem,p,ev,YY]
  have b g (c:ContDiff ℝ 1 g):DI g (rem f)=DI g f-DI g (ev p) := by
    simp only [DI,←Finset.sum_sub_distrib,II];congr 1;ext i
    --> i : Fin 3 × Fin 3
    --> ⊢ ∫ (x : Space), LL i.1 i.2 g x * LL i.1 i.2 (rem f) x ∂σ = ∫ (x : Space), LL i.1 i.2 g x * LL i.1 i.2 f x ∂σ - ∫ (x : Space), LL i.1 i.2 g x * LL i.1 i.2 (ev p) x ∂σ
    rw [←integral_sub (by sint) (by sint)];refine scg fun x _=>?_
    --> x : Space;  x✝ : ‖x‖ = 1
    --> ⊢ LL i.1 i.2 g x * LL i.1 i.2 (rem f) x = LL i.1 i.2 g x * LL i.1 i.2 f x - LL i.1 i.2 g x * LL i.1 i.2 (ev p) x
    simp [e,LL,pd,fderiv_sub (h.differentiable one_ne_zero x) ((evd p).differentiable one_ne_zero x)];ring
  rw [b _ k,DIs (rem f) f,b _ h,DA h,DA k] at a
  --> a : 12 * II (rem f) (rem f) ≤ DI f f - (IL ⋯) (AP p) - (IL ⋯) (AP p)
  simp only [p,map_sum,map_smul,YA,o] at a
  --> a : 12 * II (rem f) (rem f) ≤ DI f f - ∑ x, II f (YY x) • lam (la x) • (IL ⋯) (YP x) - ∑ x, II f (YY x) • lam (la x) • 0
  simp [IL,Fin.sum_univ_four,YY,-Y0] at a ⊢;linarith
end
lemma kli (c:Space):LocallyIntegrable fun x:Space=>‖x-c‖⁻¹ := …  -- left out, as it's proved elsewhere
lemma kl0:LocallyIntegrable fun x:Space=>‖x‖⁻¹ := by simpa using kli 0
lemma shell {f G:ℝ→ℝ} {x:Space} {s:ℝ} (p:0 < ‖x‖) (q:0 < s) (c:ContinuousOn f (Ici |‖x‖-s|)) (h:∀t,|‖x‖-s| ≤ t→HasDerivAt G (t*f t) t):∫w,f ‖x-s•w‖ ∂σ=(G (‖x‖+s)-G |‖x‖-s|)/(2*‖x‖*s) := by
  set r:=‖x‖ with hr
  --> ⊢ ∫ (w : Space), f ‖x - s • w‖ ∂σ = (G (r + s) - G |r - s|) / (2 * r * s)
  let g t:=max |r-s| √(r^2+s^2-2*r*s*t)
  have cg:Continuous g:=by fun_prop
  have cf:Continuous fun t=>f (g t):=c.comp_continuous cg fun _=>mem_Ici.2 (le_max_left _ _)
  have ge t (m:t ≤ 1):g t=√(r^2+s^2-2*r*s*t):=max_eq_right (Real.abs_le_sqrt (by nlinarith [mul_pos p q]))
  have n:‖r⁻¹•x‖=1:=by simp [norm_smul,←hr,abs_of_pos p,p.ne']
  refine (scg fun w m=>?_).trans ((arch cf n).trans ?_)
  --> w : Space;  m : ‖w‖ = 1  ⊢ f ‖x - s • w‖ = f (g (inner ℝ (r⁻¹ • x) w))
  · rw [ge _ ((real_inner_le_norm _ _).trans (by simp [n,m])),←Real.sqrt_sq (norm_nonneg (x-s•w)),norm_sub_sq_real,nsm q.le m,real_inner_smul_left,real_inner_smul_right,←hr]
    --> ⊢ f √(r ^ 2 - 2 * (s * inner ℝ x w) + s ^ 2) = f √(r ^ 2 + s ^ 2 - 2 * r * s * (r⁻¹ * inner ℝ x w))
    congr 2;field_simp;/-> ⊢ r ^ 2 - 2 * s * inner ℝ x w + s ^ 2 = r ^ 2 + s ^ 2 - 2 * s * inner ℝ x w -/ ring
  --> ⊢ (∫ (t : ℝ) in -1..1, f (g t)) / 2 = (G (r + s) - G |r - s|) / (2 * r * s)
  have cG:Continuous fun t=>G (g t):=continuous_iff_continuousAt.2 fun t=>(h (g t) (le_max_left _ _)).continuousAt.comp cg.continuousAt
  rw [intervalIntegral.integral_eq_sub_of_hasDerivAt_of_le (f:=fun t=>G (g t)/(-(r*s))) (by norm_num) (cG.div_const _).continuousOn _ (bdc cf).ii]
  --> ⊢ (G (g 1) / -(r * s) - G (g (-1)) / -(r * s)) / 2 = (G (r + s) - G |r - s|) / (2 * r * s)
  · rw [ge 1 le_rfl,ge (-1) (by norm_num),show r^2+s^2-2*r*s*1=(r-s)^2 by ring,show r^2+s^2-2*r*s*(-1)=(r+s)^2 by ring,Real.sqrt_sq_eq_abs,Real.sqrt_sq (by positivity)];field_simp;/-> ⊢ -G |r - s| - -G (r + s) = G (r + s) - G |r - s| -/ ring
  --> ⊢ ∀ x ∈ Ioo (-1) 1, HasDerivAt (fun t => G (g t) / -(r * s)) (f (g x)) x
  intro t m
  --> t : ℝ;  m : t ∈ Ioo (-1) 1  ⊢ HasDerivAt (fun t => G (g t) / -(r * s)) (f (g t)) t
  have z:0 < r^2+s^2-2*r*s*t:=by nlinarith [mul_pos p q,m.2,sq_nonneg (r-s)]
  have d:=((((hasDerivAt_id' t).const_mul (2*r*s)).const_sub (r^2+s^2)).sqrt z.ne').congr_of_eventuallyEq (f₁:=g) ((eventually_le_nhds m.2).mono ge)
  --> d : HasDerivAt g (-(2 * r * s * 1) / (2 * √(r ^ 2 + s ^ 2 - 2 * r * s * t))) t
  refine (((h (g t) (le_max_left _ _)).comp t d).div_const _).congr_deriv ?_
  --> ⊢ g t * f (g t) * (-(2 * r * s * 1) / (2 * √(r ^ 2 + s ^ 2 - 2 * r * s * t))) / -(r * s) = f (g t)
  have:=Real.sqrt_pos.2 z
  --> this : 0 < √(r ^ 2 + s ^ 2 - 2 * r * s * t)
  rw [←ge t m.2.le] at this ⊢;/-> this : 0 < g t  ⊢ g t * f (g t) * (-(2 * r * s * 1) / (2 * g t)) / -(r * s) = f (g t) -/ field_simp
def mp (l:ℕ) (r s:ℝ):=if l=0 then 1/r else if l=1 then s^2/(3*r) else r*s^2/3+2*s^4/(15*r)
lemma multi {l} (hl:l < 3) {x:Space} {s:ℝ} (p:0 < ‖x‖) (q:0 < s) (n:‖x‖≠s):∫w,‖x-s•w‖⁻¹*inner ℝ x (s•w)^l ∂σ=mp l (max ‖x‖ s) (min ‖x‖ s) := by
  let A:=(‖x‖^2+s^2)/2
  have z:=abs_pos.2 (sub_ne_zero.2 n)
  --> z : 0 < |‖x‖ - s|
  have:=shell (f:=fun t=>t⁻¹*(A-t^2/2)^l) (G:=fun t=>A^l*t-l*A^(l-1)/6*t^3+l*(l-1)/40*t^5) p q (ContinuousOn.mul (continuousOn_id.inv₀ fun t m=>(z.trans_le m).ne') (by fun_prop)) (fun t m=>((((hasDerivAt_id' t).const_mul _).fun_sub ((hasDerivAt_pow 3 t).const_mul _)).fun_add ((hasDerivAt_pow 5 t).const_mul _)).congr_deriv (by
    --> t : ℝ;  m : |‖x‖ - s| ≤ t
    --> ⊢ A ^ l * 1 - ↑l * A ^ (l - 1) / 6 * (↑3 * t ^ (3 - 1)) + ↑l * (↑l - 1) / 40 * (↑5 * t ^ (5 - 1)) = t * (t⁻¹ * (A - t ^ 2 / 2) ^ l)
    rw [mul_inv_cancel_left₀ (z.trans_le m).ne'];/-> ⊢ … = (A - t ^ 2 / 2) ^ l -/ interval_cases l <;> norm_num <;> ring))
  --> this : ∫ (w : Space), ‖x - s • w‖⁻¹ * (A - ‖x - s • w‖ ^ 2 / 2) ^ l ∂σ = (A ^ l * (‖x‖ + s) - ↑l * A ^ (l - 1) / 6 * (‖x‖ + s) ^ 3 + ↑l * (↑l - 1) / 40 * (‖x‖ + s) ^ 5 - (A ^ l * |‖x‖ - s| - ↑l * A ^ (l - 1) / 6 * |‖x‖ - s| ^ 3 + ↑l * (↑l - 1) / 40 * |‖x‖ - s| ^ 5)) / (2 * ‖x‖ * s)
  refine (scg fun w m=>?_).trans (this.trans ?_)
  --> w : Space;  m : ‖w‖ = 1
  --> ⊢ ‖x - s • w‖⁻¹ * inner ℝ x (s • w) ^ l = ‖x - s • w‖⁻¹ * (A - ‖x - s • w‖ ^ 2 / 2) ^ l
  · simp only [norm_sub_sq_real,nsm q.le m,A];congr 2;/-> ⊢ inner ℝ x (s • w) = (‖x‖ ^ 2 + s ^ 2) / 2 - (‖x‖ ^ 2 - 2 * inner ℝ x (s • w) + s ^ 2) / 2 -/ ring
  --> ⊢ (A ^ l * (‖x‖ + s) - ↑l * A ^ (l - 1) / 6 * (‖x‖ + s) ^ 3 + ↑l * (↑l - 1) / 40 * (‖x‖ + s) ^ 5 - (A ^ l * |‖x‖ - s| - ↑l * A ^ (l - 1) / 6 * |‖x‖ - s| ^ 3 + ↑l * (↑l - 1) / 40 * |‖x‖ - s| ^ 5)) / (2 * ‖x‖ * s) = mp l (max ‖x‖ s) (min ‖x‖ s)
  clear this;unfold A
  --> ⊢ (((‖x‖ ^ 2 + s ^ 2) / 2) ^ l * (‖x‖ + s) - ↑l * ((‖x‖ ^ 2 + s ^ 2) / 2) ^ (l - 1) / 6 * (‖x‖ + s) ^ 3 + ↑l * (↑l - 1) / 40 * (‖x‖ + s) ^ 5 - (((‖x‖ ^ 2 + s ^ 2) / 2) ^ l * |‖x‖ - s| - ↑l * ((‖x‖ ^ 2 + s ^ 2) / 2) ^ (l - 1) / 6 * |‖x‖ - s| ^ 3 + ↑l * (↑l - 1) / 40 * |‖x‖ - s| ^ 5)) / (2 * ‖x‖ * s) = mp l (max ‖x‖ s) (min ‖x‖ s)
  rcases le_total ‖x‖ s with k|k
  --> k : ‖x‖ ≤ s
  · rw [max_eq_right k,min_eq_left k,abs_of_nonpos (by linarith)];/-> ⊢ (… - (((‖x‖ ^ 2 + s ^ 2) / 2) ^ l * -(‖x‖ - s) - … * (-(‖x‖ - s)) ^ 3 + ↑l * (↑l - 1) / 40 * (-(‖x‖ - s)) ^ 5)) / (2 * ‖x‖ * s) = mp l s ‖x‖ -/ interval_cases l <;> norm_num [mp] <;> field_simp <;> ring
  --> k : s ≤ ‖x‖
  · rw [max_eq_left k,min_eq_right k,abs_of_nonneg (by linarith)];/-> ⊢ (… - (((‖x‖ ^ 2 + s ^ 2) / 2) ^ l * (‖x‖ - s) - … * (‖x‖ - s) ^ 3 + ↑l * (↑l - 1) / 40 * (‖x‖ - s) ^ 5)) / (2 * ‖x‖ * s) = mp l ‖x‖ s -/ interval_cases l <;> norm_num [mp] <;> field_simp <;> ring
lemma newt {x:Space} {s:ℝ} (q:0 < s) (n:‖x‖≠s):∫w,‖x-s•w‖⁻¹ ∂σ=(max ‖x‖ s)⁻¹ := by
  by_cases z:x=0
  --> z : x = 0
  · rw [scg (g:=fun _=>s⁻¹) fun w m=>by simp [z,nsm q.le m]];/-> ⊢ ∫ (x : Space), s⁻¹ ∂σ = (max ‖x‖ s)⁻¹ -/ simp [z,q.le]
  --> z : ¬x = 0
  simpa [mp] using multi (l:=0) (by omega) (norm_pos_iff.2 z) q n
lemma isplit {f g h:ℝ→ℝ} {a b c:ℝ} (p:a ≤ b) (q:b ≤ c) (G:Continuous g) (H:Continuous h) (u:∀r,a < r→ r < b→f r=g r) (v:∀r,b < r→ r < c→f r=h r):∫r in a..c,f r=(∫r in a..b,g r)+∫r in b..c,h r := by
  have k {g:ℝ→ℝ} {a b:ℝ} (p:a ≤ b) (G:Continuous g) (u:∀r,a < r→ r < b→f r=g r):IntervalIntegrable f volume a b:=(intervalIntegrable_iff_integrableOn_Ioo_of_le p).2 ((G.integrableOn_Icc.mono_set Ioo_subset_Icc_self).congr_fun (fun r m=>(u r m.1 m.2).symm) measurableSet_Ioo)
  rw [←icg p u,←icg q v,intervalIntegral.integral_add_adjacent_intervals (k p G u) (k q H v)]
def bm (a:ℝ):Measure Space:=(3/(κ*a^3)).toNNReal•volume.restrict (Metric.ball 0 a)
lemma bmi {a} {f:Space→ℝ} (h:LocallyIntegrable f):Integrable f (bm a):=Integrable.smul_measure_nnreal ((h.integrableOn_isCompact (isCompact_closedBall 0 a)).mono_set Metric.ball_subset_closedBall)
instance (a):IsFiniteMeasure (bm a) := (integrable_const_iff_isFiniteMeasure (one_ne_zero (α:=ℝ))).1 (bmi (locallyIntegrable_const _))
lemma bme {a} (p:0 < a) {f:Space→ℝ} (h:LocallyIntegrable f):∫x,f x ∂bm a=3/a^3*∫s in 0..a,s^2*∫w,f (s•w) ∂σ := by
  have:=kp
  --> this : 0 < κ
  rw [bm,integral_smul_nnreal_measure,polarB ((h.integrableOn_isCompact (isCompact_closedBall 0 a)).mono_set Metric.ball_subset_closedBall) p.le,NNReal.smul_def,Real.coe_toNNReal _ (by positivity),smul_eq_mul];/-> ⊢ 3 / (κ * a ^ 3) * (κ * ∫ (r : ℝ) in 0..a, r ^ 2 * ∫ (w : Space), f (r • w) ∂σ) = … -/ field_simp
lemma bm1 {a} (p:0 < a) (c:ℝ):∫x,c ∂bm a=c := by
  rw [bme p (locallyIntegrable_const _)];norm_num;/-> ⊢ 3 / a ^ 3 * (a ^ 3 / 3 * c) = c -/ field_simp
def bp (a r:ℝ):=(3-(r/max a r)^2)/(2*max a r)
lemma bpc {a} (p:0 < a):Continuous (bp a) := by unfold bp;/-> ⊢ Continuous fun r => (3 - (r / max a r) ^ 2) / (2 * max a r) -/ fun_prop (disch:=intros;positivity)
lemma bpo {a r} (p:0 < a) (k:a ≤ r):bp a r=r⁻¹ := by have:=p.trans_le k;rw [bp,max_eq_right k];field_simp;/-> this : 0 < r  ⊢ 3 - 1 = 2 -/ ring
lemma klj (c:Space):LocallyIntegrable fun x:Space=>‖c-x‖⁻¹ := by simpa only [norm_sub_rev] using kli c
lemma bpe {a} (p:0 < a) (x:Space):∫y,‖x-y‖⁻¹ ∂bm a=bp a ‖x‖ := by
  rw [bme p (klj x)]
  --> ⊢ 3 / a ^ 3 * ∫ (s : ℝ) in 0..a, s ^ 2 * ∫ (w : Space), ‖x - s • w‖⁻¹ ∂σ = bp a ‖x‖
  have u s (q:0 < s) (k:s < ‖x‖):s^2*∫w,‖x-s•w‖⁻¹ ∂σ=s^2*‖x‖⁻¹ := by rw [newt q k.ne',max_eq_left k.le]
  rcases le_total a ‖x‖ with k|k
  --> k : a ≤ ‖x‖
  · rw [icg p.le fun s q m=>u s q (m.trans_le k),bpo p k];norm_num;/-> ⊢ 3 / a ^ 3 * (a ^ 3 / 3 * ‖x‖⁻¹) = ‖x‖⁻¹ -/ field_simp
  --> k : ‖x‖ ≤ a
  rw [isplit (h:=fun s=>s) (norm_nonneg x) k (by fun_prop) (by fun_prop) u (fun s q m=>by rw [newt ((norm_nonneg x).trans_lt q) q.ne,max_eq_right q.le];field_simp),bp,max_eq_left k]
  --> ⊢ 3 / a ^ 3 * ((∫ (r : ℝ) in 0..‖x‖, r ^ 2 * ‖x‖⁻¹) + ∫ (r : ℝ) in ‖x‖..a, r) = (3 - (‖x‖ / a) ^ 2) / (2 * a)
  norm_num;by_cases z:‖x‖=0
  --> z : ‖x‖ = 0
  --> ⊢ 3 / a ^ 3 * (‖x‖ ^ 3 / 3 * ‖x‖⁻¹ + (a ^ 2 - ‖x‖ ^ 2) / 2) = (3 - (‖x‖ / a) ^ 2) / (2 * a)
  · simp [z];/-> ⊢ 3 / a ^ 3 * (a ^ 2 / 2) = 3 / (2 * a) -/ field_simp
  --> z : ¬‖x‖ = 0
  --> ⊢ 3 / a ^ 3 * (‖x‖ ^ 3 / 3 * ‖x‖⁻¹ + (a ^ 2 - ‖x‖ ^ 2) / 2) = (3 - (‖x‖ / a) ^ 2) / (2 * a)
  field_simp;/-> ⊢ ‖x‖ ^ 2 * 2 + 3 * (a ^ 2 - ‖x‖ ^ 2) = 3 * a ^ 2 - ‖x‖ ^ 2 -/ ring
lemma bpn {a} (p:0 < a) (x:Space):0 ≤ bp a ‖x‖ := by rw [←bpe p];/-> ⊢ 0 ≤ ∫ (y : Space), ‖x - y‖⁻¹ ∂bm a -/ positivity
section
open Numerics
lemma spd (n x):HasDerivAt (sp n) (x^n*|x|/(n+1).factorial) x := by
  have f:((n+2).factorial:ℝ)=(n+2)*(n+1).factorial:=by exact_mod_cast Nat.factorial_succ (n+1)
  refine hasDerivAt_of_hasDerivAt_of_ne' (x:=0) (g:=fun x:ℝ=>x^n*|x|/(n+1).factorial) (fun y k=>?_) (by unfold sp;fun_prop) (by fun_prop) x
  --> y : ℝ;  k : y ≠ 0  ⊢ HasDerivAt (sp n) (y ^ n * |y| / ↑(n + 1).factorial) y
  rcases k.lt_or_gt with k|k
  --> k : y < 0
  · exact (((hasDerivAt_pow (n+1) y).fun_mul (hasDerivAt_abs_neg k)).div_const _).congr_deriv (by simp [f,abs_of_neg k];field_simp;/-> ⊢ -((↑n + 1) * y ^ n * y) + -y ^ (n + 1) = -(y ^ n * y * (↑n + 2)) -/ ring)
  --> k : 0 < y
  · exact (((hasDerivAt_pow (n+1) y).fun_mul (hasDerivAt_abs_pos k)).div_const _).congr_deriv (by simp [f,abs_of_pos k];field_simp;/-> ⊢ (↑n + 1) * y ^ n * y + y ^ (n + 1) = y ^ n * y * (↑n + 2) -/ ring)
def G0 (b x:ℝ):=3/(2*b^3)*(b*(|x+b|+|x-b|)-(sp 0 (x+b)-sp 0 (x-b)))
lemma GGd (b n x):HasDerivAt (GG b (n+1)) (GG b n x) x :=
  (((((spd _ _).comp_add_const x b).add ((spd _ _).comp_sub_const x b)).const_mul b).sub (((spd _ _).comp_add_const x b).sub ((spd _ _).comp_sub_const x b))).const_mul _
@[fun_prop] lemma GGc (b n):Continuous (GG b n) := by unfold GG sp;/-> ⊢ Continuous fun x => 3 / (2 * b ^ 3) * (b * ((x + b) ^ (n + 1) * |x + b| / ↑(n + 2).factorial + (x - b) ^ (n + 1) * |x - b| / ↑(n + 2).factorial) - ((x + b) ^ (n + 1 + 1) * |x + b| / ↑(n + 1 + 2).factorial - (x - b) ^ (n + 1 + 1) * |x - b| / ↑(n + 1 + 2).factorial)) -/ fun_prop
lemma GGm {b} (p:0 < b):Monotone (GG b 0) := by
  refine monotone_of_hasDerivAt_nonneg (fun x=>(((((spd 0 _).comp_add_const x b).add ((spd 0 _).comp_sub_const x b)).const_mul b).sub (((spd 1 _).comp_add_const x b).sub ((spd 1 _).comp_sub_const x b))).const_mul _) fun x=>mul_nonneg (by positivity) ?_
  --> x : ℝ
  --> ⊢ 0 ≤ b * ((x + b) ^ 0 * |x + b| / ↑(0 + 1).factorial + (x - b) ^ 0 * |x - b| / ↑(0 + 1).factorial) - ((x + b) ^ 1 * |x + b| / ↑(1 + 1).factorial - (x - b) ^ 1 * |x - b| / ↑(1 + 1).factorial)
  norm_num
  --> ⊢ (x + b) * |x + b| / 2 ≤ b * (|x + b| + |x - b|) + (x - b) * |x - b| / 2
  rcases abs_cases (x+b) with ⟨u,v⟩|⟨u,v⟩ <;> rcases abs_cases (x-b) with ⟨w,z⟩|⟨w,z⟩ <;> rw [u,w] <;> nlinarith
lemma GG0 {b x} (p:0 < b) (q:0 ≤ x):GG b 0 x=x*bp b x := by
  unfold GG sp bp;rw [abs_of_pos (show 0 < x+b by positivity)]
  --> ⊢ 3 / (2 * b ^ 3) * (b * ((x + b) ^ (0 + 1) * (x + b) / ↑(0 + 2).factorial + (x - b) ^ (0 + 1) * |x - b| / ↑(0 + 2).factorial) - ((x + b) ^ (0 + 1 + 1) * (x + b) / ↑(0 + 1 + 2).factorial - (x - b) ^ (0 + 1 + 1) * |x - b| / ↑(0 + 1 + 2).factorial)) = x * ((3 - (x / max b x) ^ 2) / (2 * max b x))
  rcases le_total b x with k|k
  --> k : b ≤ x
  · have:=p.trans_le k;rw [max_eq_right k,abs_of_nonneg (by linarith)];norm_num [Nat.factorial];field_simp;/-> this : 0 < x  ⊢ 3 * (b * ((x + b) ^ 2 + (x - b) ^ 2) * 6 - 2 * ((x + b) ^ 3 - (x - b) ^ 3)) = 2 * b ^ 3 * 6 * (3 - 1) -/ ring
  --> k : x ≤ b
  · rw [max_eq_left k,abs_of_nonpos (by linarith)];norm_num [Nat.factorial];field_simp;/-> ⊢ 3 * (b * ((x + b) ^ 2 + (x - b) * (b - x)) * 6 - 2 * ((x + b) ^ 3 - (x - b) ^ 2 * (b - x))) = 2 * x * 6 * (3 * b ^ 2 - x ^ 2) -/ ring
lemma GG1 (b x):GG b 1 |x|=GG b 1 x := by
  rcases abs_choice x with h|h <;> rw [h]
  --> h : |x| = -x  ⊢ GG b 1 (-x) = GG b 1 x
  unfold GG sp;rw [show -x+b= -(x-b) by ring,show -x-b= -(x+b) by ring,abs_neg,abs_neg];ring
lemma UUi (a b x):UU a b x=3/(2*a^3)*∫s in 0..a,s*(GG b 1 (x+s)-GG b 1 (x-s)) := by
  rw [intervalIntegral.integral_eq_sub_of_hasDerivAt (fun s _=>(((hasDerivAt_id' s).fun_mul (((GGd b 1 _).comp_const_add x s).fun_add ((GGd b 1 _).comp_const_sub x s))).fun_sub (((GGd b 2 _).comp_const_add x s).fun_sub ((GGd b 2 _).comp_const_sub x s))).congr_deriv (by ring)) (bdc (by fun_prop)).ii];/-> ⊢ UU a b x = 3 / (2 * a ^ 3) * (a * (GG b (1 + 1) (x + a) + GG b (1 + 1) (x - a)) - (GG b (2 + 1) (x + a) - GG b (2 + 1) (x - a)) - (0 * (GG b (1 + 1) (x + 0) + GG b (1 + 1) (x - 0)) - (GG b (2 + 1) (x + 0) - GG b (2 + 1) (x - 0)))) -/ simp [UU]
lemma GGi (b x s):GG b 1 (x+s)-GG b 1 (x-s)=∫t in -s..s,GG b 0 (x+t) := by
  rw [intervalIntegral.integral_eq_sub_of_hasDerivAt (fun t _=>(GGd b 0 _).comp_const_add x t) (bdc (by fun_prop)).ii];/-> ⊢ GG b 1 (x + s) - GG b 1 (x - s) = GG b (0 + 1) (x + s) - GG b (0 + 1) (x + -s) -/ rfl
lemma UUm {a b} (p:0 < a) (q:0 < b):Monotone (UU a b) := fun x y h=>by
  --> ⊢ UU a b x ≤ UU a b y
  rw [UUi,UUi];refine mul_le_mul_of_nonneg_left (intervalIntegral.integral_mono_on p.le (bdc (by fun_prop)).ii (bdc (by fun_prop)).ii fun s m=>mul_le_mul_of_nonneg_left ?_ m.1) (by positivity)
  --> s : ℝ;  m : s ∈ Icc 0 a  ⊢ GG b 1 (x + s) - GG b 1 (x - s) ≤ GG b 1 (y + s) - GG b 1 (y - s)
  rw [GGi,GGi];/-> ⊢ ∫ (t : ℝ) in -s..s, GG b 0 (x + t) ≤ ∫ (t : ℝ) in -s..s, GG b 0 (y + t) -/ exact intervalIntegral.integral_mono_on (by linarith [m.1]) (bdc (by fun_prop)).ii (bdc (by fun_prop)).ii fun t _=>GGm q (by linarith)
def BB (a b:ℝ) (x:Space):=∫y,bp b ‖x-y‖ ∂bm a
lemma bpl {b} (q:0 < b) (x:Space):LocallyIntegrable fun y=>bp b ‖x-y‖:=((bpc q).comp (by fun_prop)).locallyIntegrable
lemma BBe {a b x} (p:0 < a) (q:0 < b) (n:0 < ‖x‖):BB a b x=UU a b ‖x‖/‖x‖ := by
  rw [BB,bme p (bpl q x),UUi,icg (g:=fun s=>s*(GG b 1 (‖x‖+s)-GG b 1 (‖x‖-s))/(2*‖x‖)) p.le,intervalIntegral.integral_div]
  --> ⊢ 3 / a ^ 3 * ((∫ (x_1 : ℝ) in 0..a, x_1 * (GG b 1 (‖x‖ + x_1) - GG b 1 (‖x‖ - x_1))) / (2 * ‖x‖)) = (3 / (2 * a ^ 3) * ∫ (s : ℝ) in 0..a, s * (GG b 1 (‖x‖ + s) - GG b 1 (‖x‖ - s))) / ‖x‖
  · ring
  --> ⊢ ∀ (r : ℝ), 0 < r → r < a → r ^ 2 * ∫ (w : Space), bp b ‖x - r • w‖ ∂σ = r * (GG b 1 (‖x‖ + r) - GG b 1 (‖x‖ - r)) / (2 * ‖x‖)
  intro s u _
  --> s : ℝ;  u : 0 < s;  a✝ : s < a
  --> ⊢ s ^ 2 * ∫ (w : Space), bp b ‖x - s • w‖ ∂σ = s * (GG b 1 (‖x‖ + s) - GG b 1 (‖x‖ - s)) / (2 * ‖x‖)
  rw [shell (G:=GG b 1) n u (bpc q).continuousOn fun t m=>(GGd b 0 t).congr_deriv (GG0 q ((abs_nonneg _).trans m)),GG1];/-> ⊢ s ^ 2 * (… / (2 * ‖x‖ * s)) = s * (GG b 1 (‖x‖ + s) - GG b 1 (‖x‖ - s)) / (2 * ‖x‖) -/ field_simp
lemma bple {a r} (p:0 < a) (q:0 < r):bp a r ≤ r⁻¹ := by
  have:=GGm p (le_max_right a r)
  --> this : GG a 0 r ≤ GG a 0 (max a r)
  rw [GG0 p q.le,GG0 p (by positivity),bpo p (le_max_left _ _),mul_inv_cancel₀ (by positivity)] at this
  --> this : r * bp a r ≤ 1
  field_simp;/-> ⊢ bp a r * r ≤ 1 -/ linarith
lemma bmae (a) (x:Space):∀ᵐy ∂bm a,0 < ‖x-y‖:=Measure.ae_smul_measure (ae_restrict_of_ae ((volume.ae_ne x).mono fun y n=>norm_pos_iff.2 (sub_ne_zero.2 n.symm))) _
lemma BBle {a b x} (p:0 < a) (q:0 < b) (n:0 < ‖x‖):BB a b x ≤ ‖x‖⁻¹ :=
  (integral_mono_ae (bmi (bpl q x)) (bmi (klj x)) ((bmae a x).mono fun y m=>bple q m)).trans ((bpe p x).trans_le (bple p n))
open ENNReal in
lemma BBl {a b} (q:0 < b) (x y:Space):∫⁻p:Space×Space,(ENNReal.ofReal ‖(x+p.1)-(y+p.2)‖)⁻¹ ∂(bm b).prod (bm a)=ENNReal.ofReal (BB a b (x-y)) := by
  have k (v:Space):∫⁻u,(ENNReal.ofReal ‖v-u‖)⁻¹ ∂bm b=ENNReal.ofReal (bp b ‖v‖) := by
    rw [←bpe q,ofReal_integral_eq_lintegral_ofReal (bmi (klj v)) (.of_forall fun _=>by positivity)]
    --> ⊢ ∫⁻ (u : Space), (ENNReal.ofReal ‖v - u‖)⁻¹ ∂bm b = ∫⁻ (x : Space), ENNReal.ofReal ‖v - x‖⁻¹ ∂bm b
    exact lintegral_congr_ae ((bmae b v).mono fun u m=>(ofReal_inv_of_pos m).symm)
  rw [lintegral_prod_symm _ (by fun_prop),BB,ofReal_integral_eq_lintegral_ofReal (bmi (bpl q _)) (.of_forall fun _=>bpn q _)]
  --> ⊢ ∫⁻ (y_1 : Space), ∫⁻ (x_1 : Space), (ENNReal.ofReal ‖x + (x_1, y_1).1 - (y + (x_1, y_1).2)‖)⁻¹ ∂bm b ∂bm a = ∫⁻ (x_1 : Space), ENNReal.ofReal (bp b ‖x - y - x_1‖) ∂bm a
  congr 1;ext v;rw [norm_sub_rev (x-y),←k];congr 1;ext u;rw [norm_sub_rev];congr 3;dsimp;/-> v u : Space  ⊢ y + v - (x + u) = v - (x - y) - u -/ abel
def ga (x:Space) (p:ℝ×Space):ENNReal:=.ofReal (Real.exp (-2*p.1^2*‖p.2-x‖^2)*√(2/√Real.pi/(Real.pi/(4*p.1^2))^(3/2:ℝ)))
abbrev gm:Measure (ℝ×Space):=(volume.restrict (Ioi 0)).prod volume
lemma gae (x y):∫⁻p,ga x p*ga y p ∂gm=(ENNReal.ofReal ‖x-y‖)⁻¹ := by
  rw [lintegral_prod _ (by unfold ga;fun_prop),setLIntegral_congr_fun measurableSet_Ioi (g:=fun s=>.ofReal (2/√Real.pi*Real.exp (-‖x-y‖^2*s^2)))]
  --> ⊢ ∫⁻ (x_1 : ℝ) in Ioi 0, ENNReal.ofReal (2 / √Real.pi * Real.exp (-‖x - y‖ ^ 2 * x_1 ^ 2)) ∂volume = (ENNReal.ofReal ‖x - y‖)⁻¹
  · rcases (norm_nonneg (x-y)).eq_or_lt with h|h
    --> h : 0 = ‖x - y‖
    · simp [←h,Real.pi_pos]
    --> h : 0 < ‖x - y‖
    rw [←ofReal_integral_eq_lintegral_ofReal ((integrable_exp_neg_mul_sq (by positivity)).const_mul _).integrableOn (.of_forall fun _=>by positivity),integral_const_mul,integral_gaussian_Ioi,←ENNReal.ofReal_inv_of_pos h,Real.sqrt_div Real.pi_pos.le,Real.sqrt_sq h.le]
    --> ⊢ ENNReal.ofReal (2 / √Real.pi * (√Real.pi / ‖x - y‖ / 2)) = ENNReal.ofReal ‖x - y‖⁻¹
    congr 1;/-> ⊢ 2 / √Real.pi * (√Real.pi / ‖x - y‖ / 2) = ‖x - y‖⁻¹ -/ field_simp
  --> ⊢ EqOn (fun x_1 => ∫⁻ (y_1 : Space), ga x (x_1, y_1) * ga y (x_1, y_1) ∂volume) (fun s => ENNReal.ofReal (2 / √Real.pi * Real.exp (-‖x - y‖ ^ 2 * s ^ 2))) (Ioi 0)
  intro s (p:0 < s)
  --> s : ℝ;  p : 0 < s
  --> ⊢ (fun x_1 => ∫⁻ (y_1 : Space), ga x (x_1, y_1) * ga y (x_1, y_1) ∂volume) s = (fun s => ENNReal.ofReal (2 / √Real.pi * Real.exp (-‖x - y‖ ^ 2 * s ^ 2))) s
  let C:=(Real.pi/(4*s^2))^(3/2:ℝ)
  have cp:0 < C:=by positivity
  have e:∫z:Space,Real.exp (-(4*s^2)*‖z-(1/2:ℝ)•(x+y)‖^2)=C := by
    rw [integral_sub_right_eq_self (fun z:Space=>Real.exp (-(4*s^2)*‖z‖^2)),GaussianFourier.integral_rexp_neg_mul_sq_norm (by positivity)];/-> ⊢ (Real.pi / (4 * s ^ 2)) ^ (↑(Module.finrank ℝ Space) / 2) = C -/ simp [C]
  have k z:ga x (s,z)*ga y (s,z)=.ofReal (Real.exp (-‖x-y‖^2*s^2)*Real.exp (-(4*s^2)*‖z-(1/2:ℝ)•(x+y)‖^2)*(2/√Real.pi/C)) := by
    unfold ga;rw [←ENNReal.ofReal_mul (by positivity),mul_mul_mul_comm,Real.mul_self_sqrt (by positivity),←Real.exp_add,←Real.exp_add]
    --> ⊢ ENNReal.ofReal (Real.exp (-2 * (s, z).1 ^ 2 * ‖(s, z).2 - x‖ ^ 2 + -2 * (s, z).1 ^ 2 * ‖(s, z).2 - y‖ ^ 2) * (2 / √Real.pi / (Real.pi / (4 * (s, z).1 ^ 2)) ^ (3 / 2))) = ENNReal.ofReal (Real.exp (-‖x - y‖ ^ 2 * s ^ 2 + -(4 * s ^ 2) * ‖z - (1 / 2) • (x + y)‖ ^ 2) * (2 / √Real.pi / C))
    congr 3;simp [nsq];ring
  simp only [k]
  --> ⊢ ∫⁻ (y_1 : Space), ENNReal.ofReal (Real.exp (-‖x - y‖ ^ 2 * s ^ 2) * Real.exp (-(4 * s ^ 2) * ‖y_1 - (1 / 2) • (x + y)‖ ^ 2) * (2 / √Real.pi / C)) ∂volume = …
  rw [←ofReal_integral_eq_lintegral_ofReal (((Integrable.of_integral_ne_zero (e.trans_ne cp.ne')).const_mul _).mul_const _) (.of_forall fun _=>by positivity),integral_mul_const,integral_const_mul,e];congr 1;/-> ⊢ Real.exp (-‖x - y‖ ^ 2 * s ^ 2) * C * (2 / √Real.pi / C) = 2 / √Real.pi * Real.exp (-‖x - y‖ ^ 2 * s ^ 2) -/ field_simp
def gb (a:ℝ) (x:Space) (p:ℝ×Space):=∫⁻u,ga (x+u) p ∂bm a
lemma gbm (a x):Measurable (gb a x):=Measurable.lintegral_prod_right (by unfold ga Function.uncurry;/-> ⊢ Measurable fun a => (fun x_1 y => ENNReal.ofReal (Real.exp (-2 * x_1.1 ^ 2 * ‖x_1.2 - (x + y)‖ ^ 2) * √(2 / √Real.pi / (Real.pi / (4 * x_1.1 ^ 2)) ^ (3 / 2)))) a.1 a.2 -/ fun_prop)
def gc (a x p):=(gb a x p).toReal
lemma gram {a b} (q:0 < b) (x y):Integrable (fun p=>gc b x p*gc a y p) gm ∧ ∫p,gc b x p*gc a y p ∂gm=BB a b (x-y) := by
  have e:∫⁻p,gb b x p*gb a y p ∂gm=.ofReal (BB a b (x-y)) := by
    rw [←BBl q];simp only [←gae]
    --> ⊢ … = ∫⁻ (p : Space × Space), ∫⁻ (p_1 : ℝ × Space), ga (x + p.1) p_1 * ga (y + p.2) p_1 ∂gm ∂(bm b).prod (bm a)
    rw [lintegral_lintegral_swap (by unfold ga Function.uncurry;/-> ⊢ AEMeasurable (fun a => (fun p p_1 => ENNReal.ofReal (Real.exp (-2 * p_1.1 ^ 2 * ‖p_1.2 - (x + p.1)‖ ^ 2) * √(2 / √Real.pi / (Real.pi / (4 * p_1.1 ^ 2)) ^ (3 / 2))) * ENNReal.ofReal (Real.exp (-2 * p_1.1 ^ 2 * ‖p_1.2 - (y + p.2)‖ ^ 2) * √(2 / √Real.pi / (Real.pi / (4 * p_1.1 ^ 2)) ^ (3 / 2)))) a.1 a.2) (((bm b).prod (bm a)).prod gm) -/ fun_prop)]
    --> ⊢ … = ∫⁻ (y_1 : ℝ × Space), ∫⁻ (x_1 : Space × Space), ga (x + x_1.1) y_1 * ga (y + x_1.2) y_1 ∂(bm b).prod (bm a) ∂gm
    congr 1;ext p;/-> p : ℝ × Space  ⊢ gb b x p * gb a y p = ∫⁻ (x_1 : Space × Space), ga (x + x_1.1) p * ga (y + x_1.2) p ∂(bm b).prod (bm a) -/ exact (lintegral_prod_mul (by unfold ga;fun_prop) (by unfold ga;fun_prop)).symm
  have m:AEMeasurable (fun p=>gb b x p*gb a y p) gm:=((gbm b x).mul (gbm a y)).aemeasurable
  have n:=e.trans_ne ENNReal.ofReal_ne_top
  --> n : ∫⁻ (p : ℝ × Space), gb b x p * gb a y p ∂gm ≠ ⊤
  simp only [gc,←ENNReal.toReal_mul]
  --> ⊢ Integrable (fun p => (gb b x p * gb a y p).toReal) gm ∧ ∫ (p : ℝ × Space), (gb b x p * gb a y p).toReal ∂gm = BB a b (x - y)
  exact ⟨integrable_toReal_of_lintegral_ne_top m n,by rw [integral_toReal m (ae_lt_top' m n),e];/-> ⊢ (ENNReal.ofReal (BB a b (x - y))).toReal = BB a b (x - y) -/ exact ENNReal.toReal_ofReal (integral_nonneg fun _=>bpn q _)⟩
lemma vecs:∃v:ℝ→Space→Lp ℝ 2 gm,∀a b x y,0 < a→0 < b→inner ℝ (v b x) (v a y)=BB a b (x-y) := by
  have m {a} (p:0 < a) x:MemLp (gc a x) 2 gm:=(memLp_two_iff_integrable_sq (gbm a x).ennreal_toReal.aestronglyMeasurable).2 (by simp only [sq];/-> a : ℝ;  p : 0 < a;  x : Space  ⊢ Integrable (fun x_1 => (gb a x x_1).toReal * (gb a x x_1).toReal) gm -/ exact (gram p x x).1)
  refine ⟨fun a x=>if p:0 < a then (m p x).toLp _ else 0,fun a b x y p q=>?_⟩
  --> a b : ℝ;  x y : Space;  p : 0 < a;  q : 0 < b
  --> ⊢ inner ℝ ((fun a x => if p : 0 < a then MemLp.toLp (gc a x) ⋯ else 0) b x) ((fun a x => if p : 0 < a then MemLp.toLp (gc a x) ⋯ else 0) a y) = BB a b (x - y)
  simp only [dif_pos p,dif_pos q];rw [←(gram q x y).2,L2.inner_def]
  --> ⊢ ∫ (a_1 : ℝ × Space), inner ℝ (↑↑(MemLp.toLp (gc b x) ⋯) a_1) (↑↑(MemLp.toLp (gc a y) ⋯) a_1) ∂gm = ∫ (p : ℝ × Space), gc b x p * gc a y p ∂gm
  apply integral_congr_ae;filter_upwards [(m p y).coeFn_toLp,(m q x).coeFn_toLp] with z u v
  --> z : ℝ × Space;  u : ↑↑(MemLp.toLp (gc a y) ⋯) z = gc a y z
  --> v : ↑↑(MemLp.toLp (gc b x) ⋯) z = gc b x z
  --> ⊢ inner ℝ (↑↑(MemLp.toLp (gc b x) ⋯) z) (↑↑(MemLp.toLp (gc a y) ⋯) z) = gc b x z * gc a y z
  simp [u,v,mul_comm]
lemma BB0 {a b} (p:0 < a) (q:0 < b):BB a b 0=d0 a b := by
  wlog h:a ≤ b
  --> this : ∀ {a b : ℝ}, 0 < a → 0 < b → a ≤ b → BB a b 0 = d0 a b;  h : ¬a ≤ b
  · obtain ⟨v,e⟩:=vecs
    --> v : ℝ → Space → ↥(Lp ℝ 2 gm)
    --> e : ∀ (a b : ℝ) (x y : Space), 0 < a → 0 < b → inner ℝ (v b x) (v a y) = BB a b (x - y)
    rw [←sub_self (0:Space),←e a b 0 0 p q,real_inner_comm,e b a 0 0 q p,sub_self,this q p (by linarith),d0,d0,min_comm,max_comm]
  --> h : a ≤ b
  rw [BB,bme p (bpl q 0),icg (g:=fun s=>3/(2*b)*s^2-1/(2*b^3)*s^4) p.le,intervalIntegral.integral_sub (bdc (by fun_prop)).ii (bdc (by fun_prop)).ii]
  --> ⊢ 3 / a ^ 3 * ((∫ (x : ℝ) in 0..a, 3 / (2 * b) * x ^ 2) - ∫ (x : ℝ) in 0..a, 1 / (2 * b ^ 3) * x ^ 4) = d0 a b
  · norm_num [d0,h];/-> ⊢ 3 / a ^ 3 * (a ^ 3 / (2 * b) - (b ^ 3)⁻¹ * (1 / 2) * (a ^ 5 / 5)) = (3 - 3 / 5 * (a / b) ^ 2) / (2 * b) -/ field_simp
  --> ⊢ ∀ (r : ℝ), 0 < r → r < a → r ^ 2 * ∫ (w : Space), bp b ‖0 - r • w‖ ∂σ = 3 / (2 * b) * r ^ 2 - 1 / (2 * b ^ 3) * r ^ 4
  intro s u v
  --> s : ℝ;  u : 0 < s;  v : s < a
  --> ⊢ s ^ 2 * ∫ (w : Space), bp b ‖0 - s • w‖ ∂σ = 3 / (2 * b) * s ^ 2 - 1 / (2 * b ^ 3) * s ^ 4
  rw [scg (g:=fun _=>bp b s) fun w m=>by simp [nsm u.le m]];simp [bp,v.le.trans h];/-> ⊢ s ^ 2 * ((3 - (s / b) ^ 2) / (2 * b)) = 3 / (2 * b) * s ^ 2 - (b ^ 3)⁻¹ * 2⁻¹ * s ^ 4 -/ field_simp
lemma ons0 {H:Type*} [NormedAddCommGroup H] [InnerProductSpace ℝ H] {n:ℕ} (v:Fin n→H) (k:Fin n→Fin n→ℝ) (z:∀i,k i i=0) (h:∀i j,i≠j→inner ℝ (v i) (v j) ≤ k i j):inner ℝ (∑i,v i) (∑i,v i) ≤ ∑i,∑j,k i j+∑i,inner ℝ (v i) (v i) := by
  rw [sum_inner,←Finset.sum_add_distrib];refine Finset.sum_le_sum fun i _=>?_
  --> i : Fin n;  x✝ : i ∈ Finset.univ  ⊢ inner ℝ (v i) (∑ i, v i) ≤ ∑ j, k i j + inner ℝ (v i) (v i)
  rw [inner_sum]
  --> ⊢ ∑ i_1, inner ℝ (v i) (v i_1) ≤ ∑ j, k i j + inner ℝ (v i) (v i)
  refine (Finset.sum_le_sum (g:=fun j=>k i j+if i=j then inner ℝ (v i) (v i) else 0) fun j _=>?_).trans (by simp [Finset.sum_add_distrib])
  --> j : Fin n;  x✝ : j ∈ Finset.univ
  --> ⊢ inner ℝ (v i) (v j) ≤ k i j + if i = j then inner ℝ (v i) (v i) else 0
  by_cases e:i=j
  --> e : i = j
  · simp [e,z]
  --> e : ¬i = j
  simpa [e] using h i j e
lemma onsager (F:Facts) {n} (x:Fin n→Space) (R:Fin 13→Space) (a:Fin n→ℝ) (p:∀i,0 < a i) (hx:∀i j,i≠j→0 < ‖x i-x j‖) (hR:∀i j,i≠j→0 < ‖R i-R j‖) (hs:∀i c,0 < ‖x i-R c‖):
  ∑i,(∑c,(18-ZZ (a i) ‖x i-R c‖)/‖x i-R c‖-3/5/a i)-13/2*DD ≤ (∑i,∑j,‖x i-x j‖⁻¹)/2+(∑i,∑j,324*‖R i-R j‖⁻¹)/2 := by
  obtain ⟨-,-,-,⟨f,s⟩,-⟩:=F
  --> f : ∀ k < nb, 0 < bq k ∧ 0 < br k;  s : ∑ k ∈ Finset.range nb, bq k ≤ 18
  simp only [←Finset.mem_range] at f
  --> f : ∀ k ∈ Finset.range nb, 0 < bq k ∧ 0 < br k
  obtain ⟨v,e⟩:=vecs
  --> v : ℝ → Space → ↥(Lp ℝ 2 gm)
  --> e : ∀ (a b : ℝ) (x y : Space), 0 < a → 0 < b → inner ℝ (v b x) (v a y) = BB a b (x - y)
  let w c:=∑k∈Finset.range nb,bq k•v (br k) (R c)
  let u i:=v (a i) (x i)
  have W c d:inner ℝ (w c) (w d)=∑i∈Finset.range nb,∑j∈Finset.range nb,bq i*bq j*BB (br i) (br j) (R c-R d) := by
    rw [inner_sum];refine Finset.sum_congr rfl fun i m=>?_
    --> i : ℕ;  m : i ∈ Finset.range nb
    --> ⊢ inner ℝ (w c) (bq i • v (br i) (R d)) = ∑ j ∈ Finset.range nb, bq i * bq j * BB (br i) (br j) (R c - R d)
    rw [sum_inner];refine Finset.sum_congr rfl fun j n=>?_
    --> x : Fin n✝ → Space;  a : Fin n✝ → ℝ;  p : ∀ (i : Fin n✝), 0 < a i
    --> hx : ∀ (i j : Fin n✝), i ≠ j → 0 < ‖x i - x j‖;  hs : ∀ (i : Fin n✝) (c : Fin 13), 0 < ‖x i - R c‖
    --> u : Fin n✝ → ↥(Lp ℝ 2 gm);  j : ℕ;  n : j ∈ Finset.range nb
    --> ⊢ inner ℝ (bq j • v (br j) (R c)) (bq i • v (br i) (R d)) = bq i * bq j * BB (br i) (br j) (R c - R d)
    rw [real_inner_smul_right,real_inner_smul_left,e _ _ _ _ (f i m).2 (f j n).2,mul_assoc]
  have A:=ons0 u (fun i j=>‖x i-x j‖⁻¹) (by simp) fun i j n=>(e _ _ _ _ (p j) (p i)).trans_le (BBle (p j) (p i) (hx i j n))
  --> A : inner ℝ (∑ i, u i) (∑ i, u i) ≤ ∑ i, ∑ j, ‖x i - x j‖⁻¹ + ∑ i, inner ℝ (u i) (u i)
  have B:=ons0 w (fun i j=>324*‖R i-R j‖⁻¹) (by simp) fun c d n=>by
    --> x : Fin n✝ → Space;  a : Fin n✝ → ℝ;  p : ∀ (i : Fin n✝), 0 < a i
    --> hx : ∀ (i j : Fin n✝), i ≠ j → 0 < ‖x i - x j‖;  hs : ∀ (i : Fin n✝) (c : Fin 13), 0 < ‖x i - R c‖
    --> u : Fin n✝ → ↥(Lp ℝ 2 gm);  c d : Fin 13;  n : c ≠ d  ⊢ inner ℝ (w c) (w d) ≤ 324 * ‖R c - R d‖⁻¹
    rw [W];refine (Finset.sum_le_sum fun i m=>Finset.sum_le_sum fun j k=>mul_le_mul_of_nonneg_left (BBle (f i m).2 (f j k).2 (hR c d n)) (mul_pos (f i m).1 (f j k).1).le).trans ?_
    --> ⊢ ∑ i ∈ Finset.range nb, ∑ i_1 ∈ Finset.range nb, bq i * bq i_1 * ‖R c - R d‖⁻¹ ≤ 324 * ‖R c - R d‖⁻¹
    simp only [←Finset.sum_mul,←Finset.mul_sum]
    --> ⊢ ((∑ i ∈ Finset.range nb, bq i) * ∑ i ∈ Finset.range nb, bq i) * ‖R c - R d‖⁻¹ ≤ 324 * ‖R c - R d‖⁻¹
    apply mul_le_mul_of_nonneg_right _ (by positivity)
    --> ⊢ (∑ i ∈ Finset.range nb, bq i) * ∑ i ∈ Finset.range nb, bq i ≤ 324
    nlinarith [Finset.sum_nonneg fun i m=>(f i m).1.le]
  --> B : inner ℝ (∑ i, w i) (∑ i, w i) ≤ ∑ i, ∑ j, 324 * ‖R i - R j‖⁻¹ + ∑ i, inner ℝ (w i) (w i)
  have A1 i:inner ℝ (u i) (u i)=2*(3/5/a i) := by
    rw [e _ _ _ _ (p i) (p i),sub_self,BB0 (p i) (p i)];simp [d0,(p i).ne'];/-> ⊢ (3 - 3 / 5) / (2 * a i) = 2 * (3 / 5 / a i) -/ ring
  have B1 c:inner ℝ (w c) (w c)=DD := by
    rw [W];/-> ⊢ ∑ i ∈ Finset.range nb, ∑ j ∈ Finset.range nb, bq i * bq j * BB (br i) (br j) (R c - R c) = DD -/ exact Finset.sum_congr rfl fun i m=>Finset.sum_congr rfl fun j n=>by rw [sub_self,BB0 (f i m).2 (f j n).2]
  have C:∑i,∑c,(18-ZZ (a i) ‖x i-R c‖)/‖x i-R c‖ ≤  inner ℝ (∑c,w c) (∑i,u i) := by
    rw [inner_sum];refine Finset.sum_le_sum fun i _=>?_
    --> i : Fin n;  x✝ : i ∈ Finset.univ
    --> ⊢ ∑ c, (18 - ZZ (a i) ‖x i - R c‖) / ‖x i - R c‖ ≤ inner ℝ (∑ c, w c) (u i)
    rw [sum_inner];refine Finset.sum_le_sum fun c _=>?_
    --> c : Fin 13;  x✝ : c ∈ Finset.univ  ⊢ (18 - ZZ (a i) ‖x i - R c‖) / ‖x i - R c‖ ≤ inner ℝ (w c) (u i)
    have:inner ℝ (w c) (u i)=(∑k∈Finset.range nb,bq k*UU (a i) (br k) ‖x i-R c‖)/‖x i-R c‖ := by
      rw [sum_inner,Finset.sum_div];refine Finset.sum_congr rfl fun k m=>?_
      --> k : ℕ;  m : k ∈ Finset.range nb
      --> ⊢ inner ℝ (bq k • v (br k) (R c)) (u i) = bq k * UU (a i) (br k) ‖x i - R c‖ / ‖x i - R c‖
      rw [real_inner_smul_left,e _ _ _ _ (p i) (f k m).2,BBe (p i) (f k m).2 (by rw [norm_sub_rev];apply hs),norm_sub_rev,mul_div_assoc]
    rw [this];gcongr;/-> ⊢ 18 - ZZ (a i) ‖x i - R c‖ ≤ ∑ k ∈ Finset.range nb, bq k * UU (a i) (br k) ‖x i - R c‖ -/ exact sub_le_comm.1 (le_max_right _ _)
  have D:=real_inner_self_nonneg (x:=∑c,w c-∑i,u i)
  --> D : 0 ≤ inner ℝ (∑ c, w c - ∑ i, u i) (∑ c, w c - ∑ i, u i)
  rw [real_inner_sub_sub_self] at D
  --> D : 0 ≤ inner ℝ (∑ c, w c) (∑ c, w c) - 2 * inner ℝ (∑ c, w c) (∑ i, u i) + inner ℝ (∑ i, u i) (∑ i, u i)
  simp only [A1,←Finset.mul_sum] at A
  --> A : inner ℝ (∑ i, u i) (∑ i, u i) ≤ ∑ i, ∑ j, ‖x i - x j‖⁻¹ + 2 * ∑ i, 3 / 5 / a i
  simp only [B1,Finset.sum_const,Finset.card_fin,nsmul_eq_mul] at B
  --> B : inner ℝ (∑ i, w i) (∑ i, w i) ≤ ∑ i, ∑ j, 324 * ‖R i - R j‖⁻¹ + ↑13 * DD
  rw [Finset.sum_sub_distrib];push_cast at B;/-> B : inner ℝ (∑ i, w i) (∑ i, w i) ≤ ∑ i, ∑ j, 324 * ‖R i - R j‖⁻¹ + 13 * DD  ⊢ ∑ x_1, ∑ c, (18 - ZZ (a x_1) ‖x x_1 - R c‖) / ‖x x_1 - R c‖ - ∑ x, 3 / 5 / a x - 13 / 2 * DD ≤ … -/ linarith
lemma ZZm (F:Facts) {a r s} (p:0 < a) (q:0 < r) (h:r ≤ s):ZZ a s/s ≤ ZZ a r/r := by
  refine div_le_div₀ (le_max_left _ _) (max_le_max le_rfl (sub_le_sub_left (Finset.sum_le_sum fun k m=>?_) _)) q h
  --> k : ℕ;  m : k ∈ Finset.range nb  ⊢ bq k * UU a (br k) r ≤ bq k * UU a (br k) s
  have f:=F.2.2.2.1.1 k (Finset.mem_range.1 m)
  --> f : 0 < bq k ∧ 0 < br k
  exact mul_le_mul_of_nonneg_left (UUm p f.2 h) f.1.le
lemma ZZb (F:Facts) {a r} (p:0 < a) (q:0 ≤ r):ZZ a r ≤ 18 := by
  refine max_le (by norm_num) (sub_le_self _ (Finset.sum_nonneg fun k m=>?_))
  --> k : ℕ;  m : k ∈ Finset.range nb  ⊢ 0 ≤ bq k * UU a (br k) r
  have f:=F.2.2.2.1.1 k (Finset.mem_range.1 m)
  --> f : 0 < bq k ∧ 0 < br k
  have e b s:GG b 1 (-s)=GG b 1 s:=by rw [←GG1,abs_neg,GG1]
  exact mul_nonneg f.1.le (le_trans (by simp [UUi,e]) (UUm p f.2 q))
end
section
open Numerics
lemma NNp:0 < NN := by norm_num [NN]
lemma grm:StrictMono gr := fun a b h=>by have:=NNp;unfold gr;/-> this : 0 < NN  ⊢ 3.55 * (↑a / ↑NN) ^ 2 < 3.55 * (↑b / ↑NN) ^ 2 -/ gcongr
@[simp] lemma gr0:gr 0=0 := by simp [gr]
lemma grN:gr NN=3.55 := by norm_num [gr,NN]
lemma grn (i):0 ≤ gr i := by unfold gr;/-> ⊢ 0 ≤ 3.55 * (↑i / ↑NN) ^ 2 -/ positivity
lemma hhp (i):0 < hh i := sub_pos.2 (grm i.lt_succ_self)
def stp (v:ℕ→ℝ) (r:ℝ):=∑i∈Finset.range NN,(Ioc (gr i) (gr (i+1))).indicator (fun _=>v i) r
@[fun_prop] lemma stpb (v):Bd (stp v) := Bd.sum _ fun i=>(Bd.const _).ind measurableSet_Ioc
lemma stpe {i r} (h:i < NN) (a:gr i < r) (b:r ≤ gr (i+1)) (v):stp v r=v i := by
  rw [stp,Finset.sum_eq_single_of_mem i (by simpa)]
  --> ⊢ (Ioc (gr i) (gr (i + 1))).indicator (fun x => v i) r = v i
  · simp [a,b]
  --> ⊢ ∀ b ∈ Finset.range NN, b ≠ i → (Ioc (gr b) (gr (b + 1))).indicator (fun x => v b) r = 0
  intro j _ n;apply indicator_of_notMem;rintro ⟨c,d⟩
  --> j : ℕ;  a✝ : j ∈ Finset.range NN;  n : j ≠ i;  c : gr j < r;  d : r ≤ gr (j + 1)  ⊢ False
  have:=grm.lt_iff_lt.1 (a.trans_le d);have:=grm.lt_iff_lt.1 (c.trans_le b);/-> this✝ : i < j + 1;  this : j < i + 1 -/ omega
lemma stpz {r} (h:3.55 < r) (v):stp v r=0 := Finset.sum_eq_zero fun i m=>indicator_of_notMem (fun k=>by
  --> ⊢ False
  have:=grm.monotone (show i+1 ≤ NN from Finset.mem_range.1 m);linarith [k.2,grN]) _
lemma cells {f:ℝ→ℝ} (h:Bd f):∫r in 0..3.55,f r=∑i∈Finset.range NN,∫r in gr i..gr (i+1),f r := by
  rw [intervalIntegral.sum_integral_adjacent_intervals fun _ _=>h.ii,gr0,grN]
lemma stpi {f:ℝ→ℝ} (h:Bd f) (v):∫r in 0..3.55,stp v r*f r=∑i∈Finset.range NN,v i*∫r in gr i..gr (i+1),f r := by
  rw [cells (by fun_prop)];refine Finset.sum_congr rfl fun i m=>?_
  --> i : ℕ;  m : i ∈ Finset.range NN
  --> ⊢ ∫ (r : ℝ) in gr i..gr (i + 1), stp v r * f r = v i * ∫ (r : ℝ) in gr i..gr (i + 1), f r
  rw [←intervalIntegral.integral_const_mul];/-> ⊢ ∫ (r : ℝ) in gr i..gr (i + 1), stp v r * f r = ∫ (x : ℝ) in gr i..gr (i + 1), v i * f x -/ exact icg (grm i.lt_succ_self).le fun r a b=>by rw [stpe (Finset.mem_range.1 m) a b.le]
macro "iint":tactic => `(tactic|(intros;first|(apply Continuous.intervalIntegrable;fun_prop)|(apply Bd.ii;fun_prop)))
lemma ivar {f:ℝ→ℝ} (h:Continuous f) (a b c:ℝ):∫r in a..b,(f r-c)^2=(∫r in a..b,f r^2)-2*c*(∫r in a..b,f r)+(b-a)*c^2 := by
  simp only [sub_sq];rw [intervalIntegral.integral_add (by iint) (by iint),intervalIntegral.integral_sub (by iint) (by iint)];simp;ring
section
variable {u d:ℝ→ℝ} (h:∀r,HasDerivAt u (d r) r) (c:Continuous d)
include h c
lemma hdc:Continuous u := continuous_iff_continuousAt.2 fun r=>(h r).continuousAt
lemma osc {a r b:ℝ} (p:a < r) (q:r ≤ b):(u r-u a)^2 ≤ (r-a)*∫t in a..b,d t^2 := by
  have e:=ivar c a r ((u r-u a)/(r-a))
  --> e : ∫ (r_1 : ℝ) in a..r, (d r_1 - (u r - u a) / (r - a)) ^ 2 = ((∫ (r : ℝ) in a..r, d r ^ 2) - 2 * ((u r - u a) / (r - a)) * ∫ (r : ℝ) in a..r, d r) + (r - a) * ((u r - u a) / (r - a)) ^ 2
  rw [intervalIntegral.integral_eq_sub_of_hasDerivAt (fun r _=>h r) (by iint)] at e
  --> e : … = (∫ (r : ℝ) in a..r, d r ^ 2) - 2 * ((u r - u a) / (r - a)) * (u r - u a) + …
  have n:=(intervalIntegral.integral_nonneg p.le fun _ _=>sq_nonneg _).trans_eq e
  --> n : 0 ≤ (∫ (r : ℝ) in a..r, d r ^ 2) - 2 * ((u r - u a) / (r - a)) * (u r - u a) + (r - a) * ((u r - u a) / (r - a)) ^ 2
  have m:∫t in a..r,d t^2 ≤ ∫t in a..b,d t^2:=intervalIntegral.integral_mono_interval le_rfl p.le q (.of_forall fun _=>sq_nonneg _) (by iint)
  have:=sub_pos.2 p
  --> this : 0 < r - a
  field_simp at n;/-> n : 0 * (r - a) ≤ (∫ (r : ℝ) in a..r, d r ^ 2) * (r - a) - 2 * (u r - u a) ^ 2 + (u r - u a) ^ 2 -/ nlinarith
lemma cell {a b m:ℝ} (p:a < b) (e:∫r in a..b,u r=(b-a)*m):2*((m-u a)^2+(u b-m)^2) ≤ (b-a)*(∫r in a..b,d r^2) ∧ |(∫r in a..b,u r^2)-(b-a)*m^2| ≤ (b-a)^2*∫r in a..b,d r^2 := by
  have cu:=hdc h c
  --> cu : Continuous u
  have s:=sub_pos.2 p
  --> s : 0 < b - a
  constructor
  --> ⊢ 2 * ((m - u a) ^ 2 + (u b - m) ^ 2) ≤ (b - a) * ∫ (r : ℝ) in a..b, d r ^ 2
  · have k (A B:ℝ):2*((A+B*(b-a))*u b-A*u a)-(A^2*(b-a)+A*B*(b-a)^2+B^2/3*(b-a)^3) ≤ (∫r in a..b,d r^2)+2*B*((b-a)*m) := by
      have w r:HasDerivAt (fun r=>2*((A+B*(r-a))*u r)-(A^2*(r-a)+A*B*(r-a)^2+B^2/3*(r-a)^3)) (d r^2+2*B*u r-(d r-A-B*(r-a))^2) r := by
        have t:=(hasDerivAt_id' r).sub_const a
        --> t : HasDerivAt (fun x => x - a) 1 r
        exact (((((t.const_mul B).const_add A).fun_mul (h r)).const_mul 2).fun_sub (((t.const_mul (A^2)).fun_add ((t.fun_pow 2).const_mul (A*B))).fun_add ((t.fun_pow 3).const_mul (B^2/3)))).congr_deriv (by simp;/-> ⊢ 2 * (B * u r + (A + B * (r - a)) * d r) - (A ^ 2 + A * B * (2 * (r - a)) + B ^ 2 / 3 * (3 * (r - a) ^ 2)) = d r ^ 2 + 2 * B * u r - (d r - A - B * (r - a)) ^ 2 -/ ring)
      have:=intervalIntegral.integral_eq_sub_of_hasDerivAt (a:=a) (b:=b) (fun r _=>w r) (by iint)
      --> this : ∫ (y : ℝ) in a..b, d y ^ 2 + 2 * B * u y - (d y - A - B * (y - a)) ^ 2 = 2 * ((A + B * (b - a)) * u b) - (A ^ 2 * (b - a) + A * B * (b - a) ^ 2 + B ^ 2 / 3 * (b - a) ^ 3) - (2 * ((A + B * (a - a)) * u a) - (A ^ 2 * (a - a) + A * B * (a - a) ^ 2 + B ^ 2 / 3 * (a - a) ^ 3))
      rw [intervalIntegral.integral_sub (by iint) (by iint),intervalIntegral.integral_add (by iint) (by iint),intervalIntegral.integral_const_mul,e] at this
      --> this : (∫ (x : ℝ) in a..b, d x ^ 2) + 2 * B * ((b - a) * m) - ∫ (x : ℝ) in a..b, (d x - A - B * (x - a)) ^ 2 = …
      have n:0 ≤ ∫r in a..b,(d r-A-B*(r-a))^2:=intervalIntegral.integral_nonneg p.le fun _ _=>sq_nonneg _
      linarith
    have:=k (2*(m-u a)/(b-a)) (2*(u b+u a-2*m)/(b-a)^2)
    --> this : 2 * ((2 * (m - u a) / (b - a) + 2 * (u b + u a - 2 * m) / (b - a) ^ 2 * (b - a)) * u b - 2 * (m - u a) / (b - a) * u a) - ((2 * (m - u a) / (b - a)) ^ 2 * (b - a) + 2 * (m - u a) / (b - a) * (2 * (u b + u a - 2 * m) / (b - a) ^ 2) * (b - a) ^ 2 + (2 * (u b + u a - 2 * m) / (b - a) ^ 2) ^ 2 / 3 * (b - a) ^ 3) ≤ (∫ (r : ℝ) in a..b, d r ^ 2) + 2 * (2 * (u b + u a - 2 * m) / (b - a) ^ 2) * ((b - a) * m)
    generalize b-a=t at *
    --> t : ℝ;  e : ∫ (r : ℝ) in a..b, u r = t * m;  s : 0 < t
    --> k : ∀ (A B : ℝ), 2 * ((A + B * t) * u b - A * u a) - (A ^ 2 * t + A * B * t ^ 2 + B ^ 2 / 3 * t ^ 3) ≤ (∫ (r : ℝ) in a..b, d r ^ 2) + 2 * B * (t * m)
    --> this : 2 * ((2 * (m - u a) / t + 2 * (u b + u a - 2 * m) / t ^ 2 * t) * u b - 2 * (m - u a) / t * u a) - ((2 * (m - u a) / t) ^ 2 * t + 2 * (m - u a) / t * (2 * (u b + u a - 2 * m) / t ^ 2) * t ^ 2 + (2 * (u b + u a - 2 * m) / t ^ 2) ^ 2 / 3 * t ^ 3) ≤ (∫ (r : ℝ) in a..b, d r ^ 2) + 2 * (2 * (u b + u a - 2 * m) / t ^ 2) * (t * m)
    --> ⊢ 2 * ((m - u a) ^ 2 + (u b - m) ^ 2) ≤ t * ∫ (r : ℝ) in a..b, d r ^ 2
    field_simp at this;/-> this : 2 ^ 2 * ((u b * (m - u a + (u b + u a - 2 * m)) - u a * (m - u a)) * 3 - ((m - u a) * (m - u a + (u b + u a - 2 * m)) * 3 + (u b + u a - 2 * m) ^ 2)) ≤ 3 * ((t * ∫ (r : ℝ) in a..b, d r ^ 2) + 2 ^ 2 * m * (u b + u a - 2 * m)) -/ nlinarith [sq_nonneg (u b+u a-2*m)]
  --> ⊢ |(∫ (r : ℝ) in a..b, u r ^ 2) - (b - a) * m ^ 2| ≤ (b - a) ^ 2 * ∫ (r : ℝ) in a..b, d r ^ 2
  have K:0 ≤ ∫r in a..b,d r^2:=intervalIntegral.integral_nonneg p.le fun _ _=>sq_nonneg _
  have n:0 ≤ ∫r in a..b,(u r-m)^2:=intervalIntegral.integral_nonneg p.le fun _ _=>sq_nonneg _
  have k:∫r in a..b,(u r-u a)^2 ≤ ∫r in a..b,(b-a)*∫t in a..b,d t^2:=intervalIntegral.integral_mono_on_of_le_Ioo p.le (by iint) (by iint) fun r m=>(osc h c m.1 m.2.le).trans (by gcongr;/-> e : ∫ (r : ℝ) in a..b, u r = (b - a) * m✝;  n : 0 ≤ ∫ (r : ℝ) in a..b, (u r - m✝) ^ 2;  r : ℝ;  m : r ∈ Ioo a b  ⊢ r ≤ b -/ exact m.2.le)
  rw [ivar cu,e] at n k;rw [intervalIntegral.integral_const,smul_eq_mul] at k
  --> n : 0 ≤ (∫ (r : ℝ) in a..b, u r ^ 2) - 2 * m * ((b - a) * m) + (b - a) * m ^ 2
  --> k : (∫ (r : ℝ) in a..b, u r ^ 2) - 2 * u a * ((b - a) * m) + (b - a) * u a ^ 2 ≤ (b - a) * ((b - a) * ∫ (t : ℝ) in a..b, d t ^ 2)
  rw [abs_of_nonneg (by linarith)];/-> ⊢ (∫ (r : ℝ) in a..b, u r ^ 2) - (b - a) * m ^ 2 ≤ (b - a) ^ 2 * ∫ (r : ℝ) in a..b, d r ^ 2 -/ nlinarith [mul_nonneg s.le (sq_nonneg (m-u a))]
end
def QQ (t l:ℕ) (y:ℝ) (I:ℕ→ℝ):=PP t l 0 0*y^2+2*y*(PP t l 0 1*I 0+PP t l 0 2*I 1+PP t l 0 3*I 2)+PP t l 1 1*I 0^2+PP t l 2 2*I 1^2+PP t l 3 3*I 2^2+2*(PP t l 1 2*I 0*I 1+PP t l 1 3*I 0*I 2+PP t l 2 3*I 1*I 2)
lemma Q1 (t l y I):QQ (2*t+1) l y I=QQ (2*t) l y (fun k=>I k+sf l t k*y)+sv l t*y^2 := by
  have e:=PP.eq_1 (2*t+1) l
  simp only [QQ,e];simp [Finset.sum_range_succ];ring
lemma Q2 (t l y z I) (p:0 < sk l t+PP (2*t+1) l 0 0):QQ (2*(t+1)) l y I ≤ QQ (2*t+1) l z I+sk l t*(z-y)^2 := by
  have e:=PP.eq_1 (2*(t+1)) l
  simp only [QQ,e];simp [show 2*(t+1)-1=2*t+1 by omega,show (2*t+1)/2=t by omega]
  generalize PP (2*t+1) l=P at *
  --> P : ℕ → ℕ → ℝ;  p : 0 < sk l t + P 0 0  ⊢ (long)
  have:=sq_nonneg ((sk l t+P 0 0)*z-sk l t*y+P 0 1*I 0+P 0 2*I 1+P 0 3*I 2)
  --> this : 0 ≤ ((sk l t + P 0 0) * z - sk l t * y + P 0 1 * I 0 + P 0 2 * I 1 + P 0 3 * I 2) ^ 2
  --> ⊢ (long)
  field_simp;linarith
def zz (i:ℕ):ℝ:=if i=0 then 18 else 0
def ww (l:ℕ) (r:ℝ):=stp vv r*r^2-stp zz r*r+l*(l+1)/2
@[fun_prop] lemma wwb (l):Bd (ww l) := by unfold ww;/-> ⊢ Bd fun r => stp vv r * r ^ 2 - stp zz r * r + ↑l * (↑l + 1) / 2 -/ fun_prop
lemma radial (F:Facts) {l} (hl:l < 3) {u d:ℝ→ℝ} (h:∀r,HasDerivAt u (d r) r) (c:Continuous d):0 ≤ (∫r in 0..3.55,r^2/2*d r^2+ww l r*u r^2)+∑k∈Finset.range 3,(∫r in 0..3.55,stp (ff l k) r*(r*u r))^2 := by
  obtain ⟨-,-,-,-,-,-,F1,F2,-⟩:=F
  --> F1 : ∀ l < 3, ∀ i < NN, 0 ≤ kk l i;  F2 : ∀ l < 3, ∀ t < 2 * NN, 0 < sk l t + PP (2 * t + 1) l 0 0
  have cu:=hdc h c
  --> cu : Continuous u
  have bu:=bdc cu;have bd:=bdc c
  --> bu : Bd u;  bd : Bd d
  let U r:=r*u r
  let D r:=u r+r*d r
  have H r:HasDerivAt U (D r) r := ((hasDerivAt_id' r).fun_mul (h r)).congr_deriv (by simp [D])
  have C:Continuous D := by fun_prop
  let I n k:=∑i∈Finset.range n,ff l k i*∫r in gr i..gr (i+1),U r
  let E i:=∫r in gr i..gr (i+1),r^2/2*d r^2+ww l r*u r^2
  have key i:∀j,i+j=NN→0 ≤ (∑k∈Finset.range i,E k)+gr i*u (gr i)^2/2+QQ (2*(2*j)) l (U (gr i)) (I i) := by
    induction i with
    --> ⊢ ∀ (j : ℕ), 0 + j = NN → 0 ≤ ∑ k ∈ Finset.range 0, E k + gr 0 * u (gr 0) ^ 2 / 2 + QQ (2 * (2 * j)) l (U (gr 0)) (I 0)
    | zero => intros;/-> a✝ : 0 + j✝ = NN  ⊢ 0 ≤ ∑ k ∈ Finset.range 0, E k + gr 0 * u (gr 0) ^ 2 / 2 + QQ (2 * (2 * j✝)) l (U (gr 0)) (I 0) -/ simp [QQ,U,I]
    | succ i ih =>
      --> ih : ∀ (j : ℕ), i + j = NN → 0 ≤ ∑ k ∈ Finset.range i, E k + gr i * u (gr i) ^ 2 / 2 + QQ (2 * (2 * j)) l (U (gr i)) (I i)
      --> ⊢ ∀ (j : ℕ), i + 1 + j = NN → 0 ≤ ∑ k ∈ Finset.range (i + 1), E k + gr (i + 1) * u (gr (i + 1)) ^ 2 / 2 + QQ (2 * (2 * j)) l (U (gr (i + 1))) (I (i + 1))
      intro j e
      --> j : ℕ;  e : i + 1 + j = NN
      have hi:i < NN:=by omega
      have p:gr i < gr (i+1):=grm i.lt_succ_self
      have hp:=hhp i
      --> hp : 0 < hh i
      obtain ⟨m,em⟩:∃m,∫r in gr i..gr (i+1),U r=hh i*m:=⟨_,(mul_div_cancel₀ _ hp.ne').symm⟩
      obtain ⟨c1,c2⟩:=cell H C p em
      --> c1 : 2 * ((m - U (gr i)) ^ 2 + (U (gr (i + 1)) - m) ^ 2) ≤ (gr (i + 1) - gr i) * ∫ (r : ℝ) in gr i..gr (i + 1), D r ^ 2
      --> c2 : |(∫ (r : ℝ) in gr i..gr (i + 1), U r ^ 2) - (gr (i + 1) - gr i) * m ^ 2| ≤ (gr (i + 1) - gr i) ^ 2 * ∫ (r : ℝ) in gr i..gr (i + 1), D r ^ 2
      rw [←hh] at c1 c2
      --> c1 : 2 * ((m - U (gr i)) ^ 2 + (U (gr (i + 1)) - m) ^ 2) ≤ hh i * ∫ (r : ℝ) in gr i..gr (i + 1), D r ^ 2
      --> c2 : |(∫ (r : ℝ) in gr i..gr (i + 1), U r ^ 2) - hh i * m ^ 2| ≤ hh i ^ 2 * ∫ (r : ℝ) in gr i..gr (i + 1), D r ^ 2
      set K:=∫r in gr i..gr (i+1),D r^2
      have e1:=intervalIntegral.integral_eq_sub_of_hasDerivAt (a:=gr i) (b:=gr (i+1)) (f':=fun r=>u r^2/2+r*u r*d r) (fun r _=>(((hasDerivAt_id' r).fun_mul ((h r).fun_pow 2)).div_const 2).congr_deriv (by simp;ring)) (by iint)
      --> e1 : ∫ (y : ℝ) in gr i..gr (i + 1), u y ^ 2 / 2 + y * u y * d y = gr (i + 1) * u (gr (i + 1)) ^ 2 / 2 - gr i * u (gr i) ^ 2 / 2
      have e2:∫r in gr i..gr (i+1),D r^2/2+vl l i*U r^2-zz i*K-(u r^2/2+r*u r*d r) ≤ E i := by
        refine intervalIntegral.integral_mono_on_of_le_Ioo p.le (by iint) (by iint) fun r m=>?_
        --> em : ∫ (r : ℝ) in gr i..gr (i + 1), U r = hh i * m✝
        --> c1 : 2 * ((m✝ - U (gr i)) ^ 2 + (U (gr (i + 1)) - m✝) ^ 2) ≤ hh i * K
        --> c2 : |(∫ (r : ℝ) in gr i..gr (i + 1), U r ^ 2) - hh i * m✝ ^ 2| ≤ hh i ^ 2 * K;  r : ℝ
        --> m : r ∈ Ioo (gr i) (gr (i + 1))  ⊢ … ≤ r ^ 2 / 2 * d r ^ 2 + ww l r * u r ^ 2
        have rp:=(grn i).trans_lt m.1
        --> rp : 0 < r
        have a:zz i*(r*u r^2) ≤ zz i*K := by
          unfold zz;split_ifs with z
          --> z : i = 0  ⊢ 18 * (r * u r ^ 2) ≤ 18 * K
          · have:_ ≤ _*K:=osc H C m.1 m.2.le
            --> this : (U r - U (gr i)) ^ 2 ≤ (r - gr i) * K
            rw [show gr i=0 by simp [z]] at this;dsimp only [U] at this
            --> this : (r * u r - 0 * u 0) ^ 2 ≤ (r - 0) * K
            apply le_of_mul_le_mul_left _ rp;/-> ⊢ r * (18 * (r * u r ^ 2)) ≤ r * (18 * K) -/ linarith
          --> z : ¬i = 0  ⊢ 0 * (r * u r ^ 2) ≤ 0 * K
          simp
        have b:(l:ℝ)*(l+1)/2*u r^2*(r^2/(max (gr (i+1)) 0.0001)^2) ≤ l*(l+1)/2*u r^2:=mul_le_of_le_one_right (by positivity) (div_le_one_of_le₀ (by gcongr;exact le_max_of_le_left m.2.le) (sq_nonneg _))
        simp only [ww,stpe hi m.1 m.2.le,vl,D,U];/-> ⊢ (u r + r * d r) ^ 2 / 2 + (vv i + ↑l * (↑l + 1) / 2 / max (gr (i + 1)) 1e-4 ^ 2) * (r * u r) ^ 2 - zz i * K - (u r ^ 2 / 2 + r * u r * d r) ≤ r ^ 2 / 2 * d r ^ 2 + (vv i * r ^ 2 - zz i * r + ↑l * (↑l + 1) / 2) * u r ^ 2 -/ linear_combination a+b
      rw [intervalIntegral.integral_sub (by iint) (by iint),e1,intervalIntegral.integral_sub (by iint) (by iint),intervalIntegral.integral_add (by iint) (by iint),intervalIntegral.integral_div,intervalIntegral.integral_const,intervalIntegral.integral_const_mul,smul_eq_mul] at e2
      --> e2 : ((∫ (x : ℝ) in gr i..gr (i + 1), D x ^ 2) / 2 + vl l i * ∫ (x : ℝ) in gr i..gr (i + 1), U x ^ 2) - (gr (i + 1) - gr i) * (zz i * K) - (gr (i + 1) * u (gr (i + 1)) ^ 2 / 2 - gr i * u (gr i) ^ 2 / 2) ≤ E i
      have e3:=mul_le_mul_of_nonneg_left c1 (F1 l hl i hi)
      --> e3 : kk l i * (2 * ((m - U (gr i)) ^ 2 + (U (gr (i + 1)) - m) ^ 2)) ≤ kk l i * (hh i * K)
      have e4:=mul_le_mul_of_nonneg_left c2 (abs_nonneg (vl l i))
      --> e4 : |vl l i| * |(∫ (r : ℝ) in gr i..gr (i + 1), U r ^ 2) - hh i * m ^ 2| ≤ |vl l i| * (hh i ^ 2 * K)
      rw [←abs_mul] at e4
      --> e4 : |vl l i * ((∫ (r : ℝ) in gr i..gr (i + 1), U r ^ 2) - hh i * m ^ 2)| ≤ |vl l i| * (hh i ^ 2 * K)
      have e5:kk l i*hh i=2*(1/2-|vl l i| *hh i^2-zz i*hh i) := by rw [kk,div_mul_cancel₀ _ hp.ne'];/-> ⊢ 2 * (1 / 2 - |vl l i| * hh i ^ 2 - if i = 0 then 18 * hh i else 0) = … -/ simp [zz]
      have q0:=ih (j+1) (by omega)
      --> q0 : 0 ≤ ∑ k ∈ Finset.range i, E k + gr i * u (gr i) ^ 2 / 2 + QQ (2 * (2 * (j + 1))) l (U (gr i)) (I i)
      have q1:=Q2 (2*j+1) l (U (gr i)) m (I i) (F2 l hl _ (by omega))
      --> q1 : QQ (2 * (2 * j + 1 + 1)) l (U (gr i)) (I i) ≤ QQ (2 * (2 * j + 1) + 1) l m (I i) + sk l (2 * j + 1) * (m - U (gr i)) ^ 2
      have q2:=Q2 (2*j) l m (U (gr (i+1))) (I (i+1)) (F2 l hl _ (by omega))
      --> q2 : QQ (2 * (2 * j + 1)) l m (I (i + 1)) ≤ QQ (2 * (2 * j) + 1) l (U (gr (i + 1))) (I (i + 1)) + sk l (2 * j) * (U (gr (i + 1)) - m) ^ 2
      rw [Q1] at q1 q2
      --> q1 : … ≤ (QQ (2 * (2 * j + 1)) l m fun k => I i k + sf l (2 * j + 1) k * m) + sv l (2 * j + 1) * m ^ 2 + …
      --> q2 : … ≤ (QQ (2 * (2 * j)) l (U (gr (i + 1))) fun k => I (i + 1) k + sf l (2 * j) k * U (gr (i + 1))) + sv l (2 * j) * U (gr (i + 1)) ^ 2 + …
      have ei:(fun k=>I i k+hh i*ff l k i*m)=I (i+1) := by ext;simp only [I,Finset.sum_range_succ,em];/-> ⊢ (∑ i ∈ Finset.range i, ff l x✝ i * ∫ (r : ℝ) in gr i..gr (i + 1), U r) + hh i * ff l x✝ i * m = (∑ x ∈ Finset.range i, ff l x✝ x * ∫ (r : ℝ) in gr x..gr (x + 1), U r) + ff l x✝ i * (hh i * m) -/ ring
      simp only [sk,sv,sf,show NN-1-(2*j+1)/2=i by omega,show NN-1-2*j/2=i by omega,show (2*j+1)%2=1 by omega,show 2*j%2=0 by omega,one_ne_zero,if_true,if_false,ei,zero_mul,add_zero] at q1 q2
      --> q1 : … ≤ QQ (2 * (2 * j + 1)) l m (I (i + 1)) + hh i * vl l i * m ^ 2 + kk l i * (m - U (gr i)) ^ 2
      --> q2 : … ≤ (QQ (2 * (2 * j)) l (U (gr (i + 1))) fun k => I (i + 1) k) + kk l i * (U (gr (i + 1)) - m) ^ 2
      rw [show 2*(j+1)=2*j+1+1 by ring] at q0
      --> q0 : 0 ≤ ∑ k ∈ Finset.range i, E k + gr i * u (gr i) ^ 2 / 2 + QQ (2 * (2 * j + 1 + 1)) l (U (gr i)) (I i)
      rw [Finset.sum_range_succ]
      --> ⊢ 0 ≤ ∑ x ∈ Finset.range i, E x + E i + gr (i + 1) * u (gr (i + 1)) ^ 2 / 2 + …
      change K/2+_-hh i*_-_ ≤ _ at e2
      --> e2 : (K / 2 + …) - hh i * (zz i * K) - … ≤ E i
      linear_combination q0+q1+q2+e2+e3/2+(abs_le.1 e4).1+K/2*e5
  have k:=key NN 0 rfl
  --> k : 0 ≤ ∑ k ∈ Finset.range NN, E k + gr NN * u (gr NN) ^ 2 / 2 + QQ (2 * (2 * 0)) l (U (gr NN)) (I NN)
  rw [cells (by fun_prop)];simp only [stpi (show Bd fun r=>r*u r by fun_prop)]
  --> ⊢ 0 ≤ (∑ i ∈ Finset.range NN, ∫ (r : ℝ) in gr i..gr (i + 1), …) + ∑ x ∈ Finset.range 3, (∑ i ∈ Finset.range NN, ff l x i * ∫ (r : ℝ) in gr i..gr (i + 1), r * u r) ^ 2
  change 0 ≤ ∑i∈_,E i+∑k∈_,I NN k^2
  --> ⊢ 0 ≤ ∑ i ∈ Finset.range NN, E i + ∑ k ∈ Finset.range 3, I NN k ^ 2
  have P a b:PP 0 l a b=if b < a then 0 else if a=b then if a=0 then -1/7.1 else 1 else 0:=by rw [PP];simp only [↓reduceIte]
  simp only [QQ,mul_zero,P] at k
  simp [grN,U] at k;simp only [Finset.sum_range_succ _ 2,Finset.sum_range_succ _ 1,Finset.sum_range_one];/-> k : 0 ≤ ∑ k ∈ Finset.range NN, E k + 3.55 * u 3.55 ^ 2 / 2 + (-1 / 7.1 * (3.55 * u 3.55) ^ 2 + I NN 0 ^ 2 + I NN 1 ^ 2 + I NN 2 ^ 2)  ⊢ 0 ≤ ∑ i ∈ Finset.range NN, E i + (I NN 0 ^ 2 + I NN 1 ^ 2 + I NN 2 ^ 2) -/ linarith
lemma isb {f:ℝ→Space→ℝ} (h:Bd fun p:ℝ×Space=>f p.1 p.2) (a b:ℝ):Integrable (Function.uncurry f) ((volume.restrict (Ioc a b)).prod σ) := by
  rw [←sre,Measure.prod_restrict]
  --> ⊢ Integrable (Function.uncurry f) ((volume.prod σ).restrict (Ioc a b ×ˢ Metric.sphere 0 1))
  exact (h.on (isCompact_Icc.prod (isCompact_sphere _ _))).mono_set (prod_mono Ioc_subset_Icc_self le_rfl)
def TT (u:Space→ℝ) (x:Space):=∑k,pd k u x^2/2
@[fun_prop] lemma TTc {u} (h:ContDiff ℝ 1 u):Continuous (TT u) := by unfold TT;/-> ⊢ Continuous fun x => ∑ k, pd k u x ^ 2 / 2 -/ fun_prop
lemma ball0 (F:Facts) {u} (h:ContDiff ℝ 1 u):0 ≤ (∫r in 0..3.55,r^2*(∫w,TT u (r•w) ∂σ)+ww 0 r*∫w,u (r•w)^2 ∂σ)+∑a,∑k∈Finset.range 3,(∫r in 0..3.55,stp (ff (la a) k) r*(r*II (fun w=>u (r•w)) (YY a)))^2 := by
  let f (r:ℝ) (w:Space):=u (r•w)
  let d (r:ℝ) (w:Space):=fderiv ℝ u (r•w) w
  have c0:=h.continuous_fderiv one_ne_zero
  --> c0 : Continuous (fderiv ℝ u)
  have cu:=h.continuous
  --> cu : Continuous u
  have ct:=TTc h
  --> ct : Continuous (TT u)
  have H r w:HasDerivAt (f · w) (d r w) r := (h.differentiable one_ne_zero _).hasFDerivAt.comp_hasDerivAt r (by simpa using (hasDerivAt_id' r).smul_const w)
  have c1 a:Continuous fun r=>II (f r) (YY a):=scont (by fun_prop)
  have c2 a:Continuous fun r=>II (d r) (YY a):=scont (by unfold d;/-> a : Fin 4  ⊢ Continuous fun p => (fderiv ℝ u (p.1 • p.2)) p.2 * YY a p.2 -/ fun_prop)
  have H1 a r:HasDerivAt (fun r=>II (f r) (YY a)) (II (d r) (YY a)) r:=sder (by intro;fun_prop) (by unfold d;fun_prop) (fun r w=>(H r w).mul_const (YY a w)) r
  have c3:Continuous fun p:ℝ×Space=>rem (f p.1) p.2:=Continuous.sub (by fun_prop) (continuous_finset_sum _ fun a _=>(c1 a).fst'.mul (Yc a).snd')
  have c4:Continuous fun p:ℝ×Space=>rem (d p.1) p.2:=Continuous.sub (by unfold d;fun_prop) (continuous_finset_sum _ fun a _=>(c2 a).fst'.mul (Yc a).snd')
  let G r w:=r^2/2*rem (d r) w^2+ww 2 r*rem (f r) w^2
  have p:(0:ℝ) ≤ 3.55:=by norm_num
  have iG:=isb (f:=G) (((bdc (by fun_prop)).mul ((bdc c4).pow 2)).add (((wwb 2).cp continuous_fst).mul ((bdc c3).pow 2))) 0 3.55
  --> iG : Integrable (Function.uncurry G) ((volume.restrict (Ioc 0 3.55)).prod σ)
  have a:0 ≤ ∫r in 0..3.55,∫w,G r w ∂σ := by
    rw [intervalIntegral.integral_of_le p,integral_integral_swap iG]
    --> ⊢ 0 ≤ ∫ (y : Space), ∫ (x : ℝ) in Ioc 0 3.55, G x y ∂σ
    refine integral_nonneg fun w=>?_
    --> w : Space  ⊢ 0 w ≤ ∫ (x : ℝ) in Ioc 0 3.55, G x w
    have:=radial F (l:=2) (by omega) (u:=fun r=>rem (f r) w) (d:=fun r=>rem (d r) w) (fun r=>(H r w).sub (HasDerivAt.fun_sum fun a _=>(H1 a r).mul_const _)) (c4.comp (Continuous.prodMk_left w))
    --> this : 0 ≤ (∫ (r : ℝ) in 0..3.55, r ^ 2 / 2 * rem (d r) w ^ 2 + ww 2 r * rem (f r) w ^ 2) + ∑ k ∈ Finset.range 3, (∫ (r : ℝ) in 0..3.55, stp (ff 2 k) r * (r * rem (f r) w)) ^ 2
    simpa [stp,ff,intervalIntegral.integral_of_le p] using this
  have b:=Finset.sum_nonneg (s:=Finset.univ) fun a _=>radial F (l:=la a) (by cases a using Fin.cases <;> simp [la]) (H1 a) (c2 a)
  --> b : 0 ≤ ∑ i, ((∫ (r : ℝ) in 0..3.55, r ^ 2 / 2 * II (d r) (YY i) ^ 2 + ww (la i) r * II (f r) (YY i) ^ 2) + ∑ k ∈ Finset.range 3, (∫ (r : ℝ) in 0..3.55, stp (ff (la i) k) r * (r * II (f r) (YY i))) ^ 2)
  have B a:Bd fun r=>r^2/2*II (d r) (YY a)^2+ww (la a) r*II (f r) (YY a)^2:=(((Bd.id.pow 2).div 2).mul ((bdc (c2 a)).pow 2)).add ((wwb _).mul ((bdc (c1 a)).pow 2))
  rw [Finset.sum_add_distrib,←intervalIntegral.integral_finset_sum fun a _=>(B a).ii] at b
  --> b : 0 ≤ (∫ (x : ℝ) in 0..3.55, ∑ i, (x ^ 2 / 2 * II (d x) (YY i) ^ 2 + ww (la i) x * II (f x) (YY i) ^ 2)) + ∑ x, ∑ k ∈ Finset.range 3, (∫ (r : ℝ) in 0..3.55, stp (ff (la x) k) r * (r * II (f r) (YY x))) ^ 2
  have j:IntervalIntegrable (fun r=>∫w,G r w ∂σ) volume 0 3.55:=(intervalIntegrable_iff_integrableOn_Ioc_of_le p).2 iG.integral_prod_left
  have k:=add_nonneg a b
  --> k : 0 ≤ (∫ (r : ℝ) in 0..3.55, ∫ (w : Space), G r w ∂σ) + ((∫ (x : ℝ) in 0..3.55, ∑ i, (x ^ 2 / 2 * II (d x) (YY i) ^ 2 + ww (la i) x * II (f x) (YY i) ^ 2)) + ∑ x, ∑ k ∈ Finset.range 3, (∫ (r : ℝ) in 0..3.55, stp (ff (la x) k) r * (r * II (f r) (YY x))) ^ 2)
  rw [←add_assoc,←intervalIntegral.integral_add j (Bd.sum _ B).ii] at k
  --> k : 0 ≤ (∫ (x : ℝ) in 0..3.55, ∫ (w : Space), G x w ∂σ + …) + …
  refine k.trans (add_le_add (intervalIntegral.integral_mono_on p (j.add (Bd.sum _ B).ii) (((Bd.id.pow 2).mul (bdc (scont (by fun_prop)))).add ((wwb 0).mul (bdc (scont (by fun_prop))))).ii fun r _=>?_) le_rfl)
  --> r : ℝ;  x✝ : r ∈ Icc 0 3.55
  --> ⊢ ∫ (w : Space), G r w ∂σ + ∑ i, (r ^ 2 / 2 * II (d r) (YY i) ^ 2 + ww (la i) r * II (f r) (YY i) ^ 2) ≤ …
  have cf:ContDiff ℝ 1 (f r) := by fun_prop
  have cd:Continuous (d r) := by unfold d;/-> ⊢ Continuous fun w => (fderiv ℝ u (r • w)) w -/ fun_prop
  have e1:∫w,G r w ∂σ=r^2/2*II (rem (d r)) (rem (d r))+ww 2 r*II (rem (f r)) (rem (f r)) := by
    unfold G;rw [integral_add (by sint) (by sint)];simp only [integral_const_mul];/-> ⊢ r ^ 2 / 2 * ∫ (a : Space), rem (d r) a ^ 2 ∂σ + ww 2 r * ∫ (a : Space), rem (f r) a ^ 2 ∂σ = … -/ simp only [II,sq]
  have e2:r^2*∫w,TT u (r•w) ∂σ=r^2/2*II (d r) (d r)+DI (f r) (f r)/4 := by
    unfold DI II
    --> ⊢ … = r ^ 2 / 2 * ∫ (x : Space), d r x * d r x ∂σ + (∑ k, ∫ (x : Space), LL k.1 k.2 (f r) x * LL k.1 k.2 (f r) x ∂σ) / 4
    rw [←integral_finset_sum _ (by sint),←integral_div,←integral_const_mul,←integral_const_mul,←integral_add (by sint) (by sint)]
    --> ⊢ ∫ (a : Space), r ^ 2 * TT u (r • a) ∂σ = ∫ (a : Space), r ^ 2 / 2 * (d r a * d r a) + (∑ i, LL i.1 i.2 (f r) a * LL i.1 i.2 (f r) a) / 4 ∂σ
    refine scg fun w m=>?_
    --> w : Space;  m : ‖w‖ = 1
    --> ⊢ r ^ 2 * TT u (r • w) = r ^ 2 / 2 * (d r w * d r w) + (∑ i, LL i.1 i.2 (f r) w * LL i.1 i.2 (f r) w) / 4
    have a i:pd i (f r) w=r*pd i u (r•w) := by simp [pd,f,fderiv_comp_smul]
    have b:d r w=∑i,w i*pd i u (r•w) := by
      have:w=∑i,w i•ee i := by ext i;/-> i : Fin 3  ⊢ w.ofLp i = (∑ i, w.ofLp i • ee i).ofLp i -/ fin_cases i <;> simp [Fin.sum_univ_three]
      simpa [pd,d] using congrArg (fderiv ℝ u (r•w)) this
    have n:=nsq w;rw [m] at n
    --> n : 1 ^ 2 = w.ofLp 0 ^ 2 + w.ofLp 1 ^ 2 + w.ofLp 2 ^ 2
    have:=congrArg (r^2*TT u (r•w)*·) n
    --> this : r ^ 2 * TT u (r • w) * 1 ^ 2 = r ^ 2 * TT u (r • w) * (w.ofLp 0 ^ 2 + w.ofLp 1 ^ 2 + w.ofLp 2 ^ 2)
    simp only [TT,LL,a,b,Fintype.sum_prod_type,Fin.sum_univ_three] at this ⊢;/-> this : r ^ 2 * (pd 0 u (r • w) ^ 2 / 2 + pd 1 u (r • w) ^ 2 / 2 + pd 2 u (r • w) ^ 2 / 2) * 1 ^ 2 = r ^ 2 * (pd 0 u (r • w) ^ 2 / 2 + pd 1 u (r • w) ^ 2 / 2 + pd 2 u (r • w) ^ 2 / 2) * …  ⊢ (long) -/ linarith
  have g:=gap cf
  --> g : 12 * II (rem (f r)) (rem (f r)) + ∑ a, lam (la a) * II (f r) (YY a) ^ 2 ≤ DI (f r) (f r)
  rw [e1,e2,show ∫w,u (r•w)^2 ∂σ=II (f r) (f r) by simp [II,f,sq],pyth cd,pyth cf.continuous]
  --> ⊢ r ^ 2 / 2 * II (rem (d r)) (rem (d r)) + ww 2 r * II (rem (f r)) (rem (f r)) + … ≤ r ^ 2 / 2 * (II (rem (d r)) (rem (d r)) + ∑ a, II (d r) (YY a) ^ 2) + DI (f r) (f r) / 4 + ww 0 r * (II (rem (f r)) (rem (f r)) + ∑ a, II (f r) (YY a) ^ 2)
  simp only [Fin.sum_univ_four,ww,lam] at g ⊢;push_cast;/-> g : 12 * II (rem (f r)) (rem (f r)) + (2 * ↑(la 0) * (↑(la 0) + 1) * II (f r) (YY 0) ^ 2 + 2 * ↑(la 1) * (↑(la 1) + 1) * II (f r) (YY 1) ^ 2 + 2 * ↑(la 2) * (↑(la 2) + 1) * II (f r) (YY 2) ^ 2 + 2 * ↑(la 3) * (↑(la 3) + 1) * II (f r) (YY 3) ^ 2) ≤ DI (f r) (f r)  ⊢ (long) -/ linarith
end
abbrev Cf (n:ℕ):=Fin n→Space
section
open Function
variable {n:ℕ}
def ins (i:Fin (n+1)) (y:Space) (z:Cf n):Cf (n+1):=i.insertNth y z
def spl (i:Fin (n+1)):=MeasurableEquiv.piFinSuccAbove (fun _=>Space) i
lemma splm (i:Fin (n+1)):MeasurePreserving (spl i) volume (volume.prod volume):=volume_preserving_piFinSuccAbove _ i
@[simp] lemma ins1 (i:Fin (n+1)) (y z):ins i y z i=y:=by simp [ins]
@[simp] lemma ins2 (i:Fin (n+1)) (y z j):ins i y z (i.succAbove j)=z j:=by simp [ins]
lemma insu (i:Fin (n+1)) (y z):ins i y z=update (ins i 0 z) i y:=by simp [ins]
lemma insc (i:Fin (n+1)):Continuous fun p:Space×Cf n=>ins i p.1 p.2:=by unfold ins;fun_prop
lemma sli (i:Fin (n+1)) {f:Cf (n+1)→ℝ} (h:Integrable f):Integrable (fun z=>∫y,f (ins i y z)) ∧ ∫x,f x=∫z,∫y,f (ins i y z) := by
  have a:=(splm i).symm.integrable_comp_of_integrable h
  exact ⟨a.integral_prod_right,((splm i).symm.integral_comp' f).symm.trans (integral_prod_symm _ a)⟩
lemma lig {W:Space→ℝ} (h:LocallyIntegrable W) {X Y:Type*} [TopologicalSpace X] [LocallyCompactSpace X] [TopologicalSpace.PseudoMetrizableSpace X] [MeasurableSpace X] [TopologicalSpace Y] [MeasurableSpace Y] {μ:Measure X} {ν:Measure Y} [SFinite ν] [IsFiniteMeasureOnCompacts ν] {T:X→Y×Space} (c:Continuous T) (m:MeasurePreserving T μ (ν.prod volume)):LocallyIntegrable (fun x=>W (T x).2) μ := by
  rw [locallyIntegrable_iff];intro K k
  --> K : Set X;  k : IsCompact K  ⊢ IntegrableOn (fun x => W (T x).2) K μ
  have:IsFiniteMeasure (ν.restrict ((fun x=>(T x).1) '' K)):=isFiniteMeasure_restrict.2 (k.image c.fst).measure_ne_top
  have a:=Integrable.comp_snd (h.integrableOn_isCompact (k.image c.snd)) (ν.restrict ((fun x=>(T x).1) '' K))
  --> a : Integrable (fun x => W x.2) ((ν.restrict ((fun x => (T x).1) '' K)).prod (volume.restrict ((fun x => (T x).2) '' K)))
  rw [Measure.prod_restrict,←m.map_eq] at a
  --> a : Integrable (fun x => W x.2) ((Measure.map T μ).restrict (((fun x => (T x).1) '' K) ×ˢ ((fun x => (T x).2) '' K)))
  exact IntegrableOn.mono_set ((a.mono_measure (Measure.le_iff.2 fun s t=>by
    --> s : Set (Y × Space);  t : MeasurableSet s
    --> ⊢ (Measure.map T (μ.restrict K)) s ≤ ((Measure.map T μ).restrict (((fun x => (T x).1) '' K) ×ˢ ((fun x => (T x).2) '' K))) s
    rw [Measure.map_apply m.measurable t,Measure.restrict_apply (m.measurable t),Measure.restrict_apply t]
    --> ⊢ μ (T ⁻¹' s ∩ K) ≤ (Measure.map T μ) (s ∩ ((fun x => (T x).1) '' K) ×ˢ ((fun x => (T x).2) '' K))
    exact (measure_mono fun x (u:x∈T⁻¹' s∩K)=>by exact ⟨u.1,⟨x,u.2,rfl⟩,x,u.2,rfl⟩).trans (Measure.le_map_apply m.aemeasurable _)) :Integrable _ ((μ.restrict K).map T)).comp_measurable m.measurable) le_rfl
lemma li1 {W:Space→ℝ} (h:LocallyIntegrable W) (i:Fin (n+1)):LocallyIntegrable fun x:Cf (n+1)=>W (x i):=
  lig h (T:=fun x:Cf (n+1)=>(fun j=>x (i.succAbove j),x i)) (by fun_prop) (Measure.measurePreserving_swap.comp (splm i))
lemma li2 (i j:Fin (n+1)):LocallyIntegrable fun x:Cf (n+1)=>‖x i-x j‖⁻¹ := by
  rcases i.eq_self_or_eq_succAbove j with rfl|⟨j,rfl⟩
  --> ⊢ LocallyIntegrable (fun x => ‖x j - x j‖⁻¹) volume
  · simpa using locallyIntegrable_const (0:ℝ)
  --> j : Fin n  ⊢ LocallyIntegrable (fun x => ‖x i - x (i.succAbove j)‖⁻¹) volume
  have m:=(MeasurePreserving.id (volume:Measure (Cf n))).skew_product (g:=fun z (y:Space)=>y-z j) (by unfold uncurry;fun_prop) (.of_forall fun z=>(measurePreserving_sub_right volume (z j)).map_eq)
  --> m : MeasurePreserving (fun p => (id p.1, p.2 - p.1 j)) (volume.prod volume) (volume.prod volume)
  exact lig kl0 (T:=fun x:Cf (n+1)=>(fun j=>x (i.succAbove j),x i-x (i.succAbove j))) (by fun_prop) (m.comp (Measure.measurePreserving_swap.comp (splm i)))
lemma li3:LocallyIntegrable (fun p:Space×Space=>‖p.1-p.2‖⁻¹) (volume.prod volume) := by
  simpa only [norm_sub_rev] using lig kl0 (by fun_prop) (measurePreserving_prod_sub (volume:Measure Space) volume)
lemma wi {X:Type*} [NormedAddCommGroup X] [MeasurableSpace X] [BorelSpace X] {μ:Measure X} {W f:X→ℝ} (w:LocallyIntegrable W μ) (c:Continuous f) (k:HasCompactSupport f):Integrable (fun x=>W x*f x) μ:=(bdc c).wi k w
lemma csi {X Y:Type*} [NormedAddCommGroup X] [TopologicalSpace Y] {f:Y→ℝ} (k:HasCompactSupport f) (g:X→Y) (p:Y→X) (c:Continuous p) (e:∀x,p (g x)=x):HasCompactSupport fun x=>f (g x):=
  .intro (k.image c) fun x m=>image_eq_zero_of_notMem_tsupport (f:=f) fun h=>m ⟨_,h,e x⟩
lemma csn {f:Cf (n+1)→ℝ} (k:HasCompactSupport f) (i z):HasCompactSupport fun y=>f (ins i y z):=csi k _ (· i) (by fun_prop) (by simp)
def co (F:Space→ℝ) (f:Cf (n+1)→ℝ) (i z):=∫y,F y*f (ins i y z)
lemma coL {F} (h:LocallyIntegrable F) {f:Cf (n+1)→ℝ} (c:Continuous f) (k:HasCompactSupport f) (i):MemLp (co F f i) 2 := by
  apply Continuous.memLp_of_hasCompactSupport
  --> ⊢ Continuous (co F f i)
  · rw [←continuousOn_univ]
    --> ⊢ ContinuousOn (co F f i) univ
    exact continuousOn_integral_bilinear_of_locally_integrable_of_compact_support (ContinuousLinearMap.mul ℝ ℝ) (f:=fun z y=>f (ins i y z)) (k.image (continuous_apply i)) (c.comp ((insc i).comp continuous_swap)).continuousOn (fun z y _ m=>image_eq_zero_of_notMem_tsupport (f:=f) fun h=>m ⟨_,h,by simp⟩) (h.integrableOn_isCompact (k.image (continuous_apply i)))
  --> ⊢ HasCompactSupport (co F f i)
  refine .intro (k.image (f:=fun x j=>x (i.succAbove j)) (by fun_prop)) fun z m=>?_
  --> z : Cf n;  m : z ∉ (fun x j => x (i.succAbove j)) '' tsupport f  ⊢ co F f i z = 0
  have this (y):f (ins i y z)=0:=image_eq_zero_of_notMem_tsupport fun h=>m ⟨_,h,by simp⟩
  simp [co,this]
lemma pauli {F:Space→ℝ} (h:MemLp F 2) {f:Cf (n+1)→ℝ} (c:Continuous f) (k:HasCompactSupport f) (o:∫x,f x^2=1) (s:Finset (Fin (n+1))) (a:∀i∈s,∀j∈s,i≠j→∀x,f (x∘Equiv.swap i j)= -f x):∑i∈s,∫z,co F f i z^2 ≤ ∫y,F y^2 := by
  have l:=h.locallyIntegrable (by norm_num)
  --> l : LocallyIntegrable F volume
  let p i (x:Cf (n+1)):=F (x i)*co F f i (fun j=>x (i.succAbove j))
  have P i:MemLp (p i) 2 := by
    have b:=coL l c k i
    --> b : MemLp (co F f i) 2 volume
    have:MemLp (fun q:Space×Cf n=>F q.1*co F f i q.2) 2 (volume.prod volume):=(memLp_two_iff_integrable_sq (h.1.comp_fst.mul b.1.comp_snd)).2 (by simpa [mul_pow] using h.integrable_sq.mul_prod b.integrable_sq)
    exact this.comp_measurePreserving (splm i)
  have Q:MemLp f 2:=c.memLp_of_hasCompactSupport k
  have I {f g:Cf (n+1)→ℝ} (a:MemLp f 2) (b:MemLp g 2):inner ℝ (a.toLp _) (b.toLp _)=∫x,f x*g x := by
    rw [L2.inner_def];apply integral_congr_ae;filter_upwards [a.coeFn_toLp,b.coeFn_toLp] with z u v;/-> z : Cf (n + 1);  u : ↑↑(MemLp.toLp f a) z = f z;  v : ↑↑(MemLp.toLp g b) z = g z  ⊢ inner ℝ (↑↑(MemLp.toLp f a) z) (↑↑(MemLp.toLp g b) z) = f z * g z -/ simp [u,v,mul_comm]
  --> I : ∀ {f g : Cf (n + 1) → ℝ} (a : MemLp f 2 volume) (b : MemLp g 2 volume), inner ℝ (MemLp.toLp f a) (MemLp.toLp g b) = ∫ (x : Cf (n + 1)), f x * g x
  have J i {f g:Cf (n+1)→ℝ} (a:MemLp f 2) (b:MemLp g 2):=(I a b).trans (sli i (f:=fun x=>f x*g x) (a.integrable_mul b)).2
  --> J : ∀ (i : Fin (n + 1)) {f g : Cf (n + 1) → ℝ} (a : MemLp f 2 volume) (b : MemLp g 2 volume), inner ℝ (MemLp.toLp f a) (MemLp.toLp g b) = ∫ (z : Cf n) (y : Space), f (ins i y z) * g (ins i y z)
  let v i:=(P i).toLp _
  have e1 i:inner ℝ (v i) (Q.toLp _)=∫z,co F f i z^2 := by
    rw [J i];congr 1;ext z;simp only [p,ins1,ins2,mul_right_comm _ (co F f i z),integral_mul_const,sq];/-> z : Cf n  ⊢ (∫ (a : Space), F a * f (ins i a z)) * co F f i z = co F f i z * co F f i z -/ rfl
  --> e1 : ∀ (i : Fin (n + 1)), inner ℝ (v i) (MemLp.toLp f Q) = ∫ (z : Cf n), co F f i z ^ 2
  have e2 i:inner ℝ (v i) (v i)=(∫y,F y^2)*∫z,co F f i z^2 := by
    rw [J i];/-> ⊢ ∫ (z : Cf n) (y : Space), p i (ins i y z) * p i (ins i y z) = … -/ simp only [p,ins1,ins2,←sq,mul_pow,integral_mul_const,integral_const_mul]
  have e3 i (u:i∈s) j (w:j∈s) (N:j≠i):inner ℝ (v i) (v j)=0 := by
    rw [J i];refine integral_eq_zero_of_ae (.of_forall fun z=>?_)
    --> z : Cf n  ⊢ (fun z => ∫ (y : Space), p i (ins i y z) * p j (ins i y z)) z = 0 z
    let g y t:=f (update (ins i y z) j t)
    have gs y t:g t y= -g y t := by
      rw [←a i u j w N.symm];unfold g;rw [insu i t,insu i y];congr 1;funext b
      --> b : Fin (n + 1)
      --> ⊢ update (update (ins i 0 z) i t) j y b = (update (update (ins i 0 z) i y) j t ∘ ⇑(Equiv.swap i j)) b
      simp only [comp_apply,update_apply,Equiv.swap_apply_def];/-> ⊢ (if b = j then y else if b = i then t else ins i 0 z b) = if (if b = i then j else if b = j then i else b) = j then t else if (if b = i then j else if b = j then i else b) = i then y else ins i 0 z (if b = i then j else if b = j then i else b) -/ grind
    have L:LocallyIntegrable (fun q:Space×Space=>F q.1*F q.2) (volume.prod volume):=MemLp.locallyIntegrable ((memLp_two_iff_integrable_sq (h.1.comp_fst.mul h.1.comp_snd)).2 (by simpa [mul_pow] using h.integrable_sq.mul_prod h.integrable_sq)) (by norm_num)
    have S:=integral_integral_swap (f:=fun y t=>F y*F t*g y t) (wi L (c.comp (Continuous.update (f:=fun q:Space×Space=>ins i q.1 z) (by unfold ins;fun_prop) j continuous_snd)) (csi k _ (fun x=>(x i,x j)) (by fun_prop) (by simp [N.symm])))
    --> S : ∫ (x : Space), ∫ (y : Space), F x * F y * g x y ∂volume ∂volume = ∫ (y : Space), ∫ (x : Space), F x * F y * g x y ∂volume ∂volume
    have Z:∫y,∫t,F y*F t*g y t=0 := by
      conv_rhs at S => enter [2,y,2,t];rw [gs y t,mul_comm (F t),mul_neg]
      --> S : … = ∫ (y : Space), ∫ (t : Space), -(F y * F t * g y t) ∂volume ∂volume
      simp only [integral_neg] at S;/-> S : … = -∫ (a : Space), ∫ (a_1 : Space), F a * F a_1 * g a a_1 ∂volume ∂volume -/ linarith
    have e y:p i (ins i y z)*p j (ins i y z)=(co F f i z*F (ins i 0 z j))*∫t,F y*F t*g y t := by
      have A:co F f j (fun b=>ins i y z (j.succAbove b))=∫t,F t*g y t := by
        unfold co g;congr 1;ext t;congr 2;/-> t : Space  ⊢ (ins j t fun b => ins i y z (j.succAbove b)) = update (ins i y z) j t -/ exact Fin.insertNth_removeNth j t (ins i y z)
      have B:ins i y z j=ins i 0 z j:=by rw [insu,update_of_ne N]
      simp only [p,A,B,ins1,ins2,mul_assoc,integral_const_mul];/-> ⊢ F y * ((co F f i fun j => z j) * (F (ins i 0 z j) * ∫ (t : Space), F t * g y t)) = co F f i z * (F (ins i 0 z j) * (F y * ∫ (a : Space), F a * g y a)) -/ ring
    simp only [e,integral_const_mul,Z];/-> ⊢ co F f i z * F (ins i 0 z j) * 0 = 0 z -/ simp
  have A:inner ℝ (∑i∈s,v i) (∑i∈s,v i)=(∫y,F y^2)*∑i∈s,∫z,co F f i z^2 := by
    rw [sum_inner,Finset.mul_sum];/-> ⊢ ∑ i ∈ s, inner ℝ (v i) (∑ i ∈ s, v i) = ∑ i ∈ s, (∫ (y : Space), F y ^ 2) * ∫ (z : Cf n), co F f i z ^ 2 -/ exact Finset.sum_congr rfl fun i u=>by rw [inner_sum,Finset.sum_eq_single_of_mem i u (e3 i u),e2]
  have B:=real_inner_mul_inner_self_le (∑i∈s,v i) (Q.toLp _)
  --> B : inner ℝ (∑ i ∈ s, v i) (MemLp.toLp f Q) * inner ℝ (∑ i ∈ s, v i) (MemLp.toLp f Q) ≤ inner ℝ (∑ i ∈ s, v i) (∑ i ∈ s, v i) * inner ℝ (MemLp.toLp f Q) (MemLp.toLp f Q)
  rw [A,I Q Q] at B;simp only [sum_inner,e1,←sq,o] at B
  --> B : (∑ x ∈ s, ∫ (z : Cf n), co F f x z ^ 2) ^ 2 ≤ ((∫ (y : Space), F y ^ 2) * ∑ x ∈ s, ∫ (z : Cf n), co F f x z ^ 2) * 1
  have:0 ≤ ∫y,F y^2:=by positivity
  nlinarith
def PD (f:Cf n→ℝ) (i k x):=fderiv ℝ f x (Pi.single i (ee k))
lemma PDi {f:Cf n→ℝ} (c:ContDiff ℝ 1 f) (k:HasCompactSupport f) (i j):Integrable fun x=>PD f i j x^2/2:=
  ((((c.continuous_fderiv one_ne_zero).clm_apply continuous_const).pow 2).integrable_of_hasCompactSupport (csq (k.fderiv_apply ℝ _))).div_const 2
lemma PDu {f:Cf n→ℝ} (c:ContDiff ℝ 1 f) (i k x y):pd k (fun y=>f (update x i y)) y=PD f i k (update x i y) := by
  have:=((c.differentiable one_ne_zero _).hasFDerivAt.comp y (hasFDerivAt_update x (i:=i) y)).fderiv
  --> this : fderiv ℝ (f ∘ update x i) y = fderiv ℝ f (update x i y) ∘SL ContinuousLinearMap.pi (Pi.single i (ContinuousLinearMap.id ℝ Space))
  rw [pd];erw [this];simp only [PD,ContinuousLinearMap.comp_apply];congr 1;funext j
  --> j : Fin n
  --> ⊢ (ContinuousLinearMap.pi (Pi.single i (ContinuousLinearMap.id ℝ Space))) (ee k) j = Pi.single i (ee k) j
  by_cases h:j=i <;> simp [h]
lemma kini {f:Cf n→ℝ} (c:ContDiff ℝ 1 f) (k:HasCompactSupport f):Integrable (kinetic (fun _=>1) f) ∧ ∫x,kinetic (fun _=>1) f x=∑i,∑j,∫x,PD f i j x^2/2 := by
  have e:kinetic (fun _=>1) f=fun x=>∑i,∑j,PD f i j x^2/2:=by ext;/-> x✝ : Fin n → Space  ⊢ kinetic (fun x => 1) f x✝ = ∑ i, ∑ j, PD f i j x✝ ^ 2 / 2 -/ simp [kinetic,PD]
  --> e : kinetic (fun x => 1) f = fun x => ∑ i, ∑ j, PD f i j x ^ 2 / 2
  have a i:=integrable_finset_sum Finset.univ fun j _=>PDi c k i j
  --> a : ∀ (i : Fin n), Integrable (fun a => ∑ i_1, PD f i i_1 a ^ 2 / 2) volume
  rw [e,integral_finset_sum _ fun i _=>a i]
  --> ⊢ Integrable (fun x => ∑ i, ∑ j, PD f i j x ^ 2 / 2) volume ∧ ∑ i, ∫ (a : Cf n), ∑ i_1, PD f i i_1 a ^ 2 / 2 = …
  exact ⟨integrable_finset_sum _ fun i _=>a i,Finset.sum_congr rfl fun i _=>integral_finset_sum _ fun j _=>PDi c k i j⟩
lemma many {I:Type} [Fintype I] {F:I→Space→ℝ} (h:∀a,MemLp (F a) 2) {W:Space→ℝ} (w:LocallyIntegrable W) {t:ℝ} (tp:0 ≤ t)
 (H:∀u,ContDiff ℝ 1 u→HasCompactSupport u→0 ≤ (∫y,TT u y)+(∫y,W y*u y^2)+t*∑a,(∫y,F a y*u y)^2)
 {f:Cf (n+1)→ℝ} (c:ContDiff ℝ 1 f) (k:HasCompactSupport f) (o:∫x,f x^2=1) {up} (P:Pauli up f):0 ≤ (∫x,kinetic (fun _=>1) f x)+(∫x,(∑i,W (x i))*f x^2)+t*∑a,2*∫y,F a y^2 := by
  have iw i:Integrable fun x=>W (x i)*f x^2:=wi (li1 w i) (c.continuous.pow 2) (csq k)
  have A i:0 ≤ (∑j,∫x,PD f i j x^2/2)+(∫x,W (x i)*f x^2)+t*∑a,∫z,co (F a) f i z^2 := by
    have a:=sli i (integrable_finset_sum Finset.univ fun j _=>PDi c k i j)
    --> a : Integrable (fun z => ∫ (y : Space), ∑ i_1, PD f i i_1 (ins i y z) ^ 2 / 2) volume ∧ ∫ (x : Cf (n + 1)), ∑ i_1, PD f i i_1 x ^ 2 / 2 = ∫ (z : Cf n) (y : Space), ∑ i_1, PD f i i_1 (ins i y z) ^ 2 / 2
    have b:=sli i (iw i)
    --> b : Integrable (fun z => ∫ (y : Space), W (ins i y z i) * f (ins i y z) ^ 2) volume ∧ ∫ (x : Cf (n + 1)), W (x i) * f x ^ 2 = ∫ (z : Cf n) (y : Space), W (ins i y z i) * f (ins i y z) ^ 2
    have d a (_:a∈Finset.univ):=(coL ((h a).locallyIntegrable (by norm_num)) c.continuous k i).integrable_sq
    --> d : ∀ a ∈ Finset.univ, Integrable (fun x => co (F a) f i x ^ 2) volume
    rw [←integral_finset_sum _ fun j _=>PDi c k i j,a.2,b.2,←integral_finset_sum _ d,←integral_const_mul,←integral_add a.1 b.1,←integral_add (by exact a.1.add b.1) ((integrable_finset_sum _ d).const_mul t)]
    --> ⊢ 0 ≤ ∫ (a : Cf n), ((∫ (y : Space), ∑ i_1, PD f i i_1 (ins i y a) ^ 2 / 2) + ∫ (y : Space), W (ins i y a i) * f (ins i y a) ^ 2) + t * ∑ i_1, co (F i_1) f i a ^ 2
    refine integral_nonneg fun z=>?_
    --> z : Cf n
    --> ⊢ 0 z ≤ ((∫ (y : Space), ∑ i_1, PD f i i_1 (ins i y z) ^ 2 / 2) + ∫ (y : Space), W (ins i y z i) * f (ins i y z) ^ 2) + t * ∑ i_1, co (F i_1) f i z ^ 2
    have:=H (fun y=>f (update (ins i 0 z) i y)) (c.comp (contDiff_update _ _ _)) (csi k _ (· i) (by fun_prop) (by simp))
    --> this : 0 ≤ ((∫ (y : Space), TT (fun y => f (update (ins i 0 z) i y)) y) + ∫ (y : Space), W y * f (update (ins i 0 z) i y) ^ 2) + t * ∑ a, (∫ (y : Space), F a y * f (update (ins i 0 z) i y)) ^ 2
    simp only [TT,PDu c] at this;simp only [←insu] at this;/-> this : 0 ≤ ((∫ (y : Space), ∑ x, PD f i x (ins i y z) ^ 2 / 2) + ∫ (y : Space), W y * f (ins i y z) ^ 2) + t * ∑ x, (∫ (y : Space), F x y * f (ins i y z)) ^ 2 -/ simpa only [ins1,co,Pi.zero_apply] using this
  have B:=Finset.sum_nonneg (s:=Finset.univ) fun i _=>A i
  --> B : 0 ≤ ∑ i, (((∑ j, ∫ (x : Cf (n + 1)), PD f i j x ^ 2 / 2) + ∫ (x : Cf (n + 1)), W (x i) * f x ^ 2) + t * ∑ a, ∫ (z : Cf n), co (F a) f i z ^ 2)
  rw [(kini c k).2];simp only [Finset.sum_mul];rw [integral_finset_sum _ fun i _=>iw i]
  --> ⊢ 0 ≤ ((∑ i, ∑ j, ∫ (x : Cf (n + 1)), PD f i j x ^ 2 / 2) + ∑ i, ∫ (a : Cf (n + 1)), W (a i) * f a ^ 2) + …
  rw [Finset.sum_add_distrib,Finset.sum_add_distrib,←Finset.mul_sum] at B
  --> B : 0 ≤ ((∑ x, ∑ j, ∫ (x_1 : Cf (n + 1)), PD f x j x_1 ^ 2 / 2) + ∑ x, ∫ (x_1 : Cf (n + 1)), W (x_1 x) * f x_1 ^ 2) + t * ∑ i, …
  refine B.trans (add_le_add le_rfl (mul_le_mul_of_nonneg_left ?_ tp))
  --> ⊢ ∑ i, ∑ a, ∫ (z : Cf n), co (F a) f i z ^ 2 ≤ ∑ a, 2 * ∫ (y : Space), F a y ^ 2
  rw [Finset.sum_comm];refine Finset.sum_le_sum fun a _=>?_
  --> a : I;  x✝ : a ∈ Finset.univ  ⊢ ∑ x, ∫ (z : Cf n), co (F a) f x z ^ 2 ≤ 2 * ∫ (y : Space), F a y ^ 2
  rw [←Finset.sum_filter_add_sum_filter_not _ (fun i:Fin (n+1)=>i.1 < up),two_mul]
  --> ⊢ (∑ x with ↑x < up, ∫ (z : Cf n), co (F a) f x z ^ 2) + ∑ x with ¬↑x < up, ∫ (z : Cf n), co (F a) f x z ^ 2 ≤ (∫ (y : Space), F a y ^ 2) + ∫ (y : Space), F a y ^ 2
  apply add_le_add <;> refine pauli (h a) c.continuous k o _ fun i u j v N=>P i j N ?_ <;> simp only [Finset.mem_filter] at u v <;> tauto
end
def RR (i:Fin 13):Space:=(nuclei.get i).2
lemma nuce:nuclei=List.ofFn fun i=>(18,RR i):=rfl
lemma Rd' (i j) (h:i≠j):7.1 < ‖RR i-RR j‖ := by
  have:nuclei.Pairwise fun a b=>(7.1:ℝ)^2 < ‖a.2-b.2‖^2 := by
    simp only [nuclei,List.pairwise_cons,List.forall_mem_cons,nsq];simp;norm_num
  apply lt_of_pow_lt_pow_left₀ 2 (norm_nonneg _)
  --> ⊢ 7.1 ^ 2 < ‖RR i - RR j‖ ^ 2
  rcases h.lt_or_gt with k|k
  --> k : i < j
  · exact List.pairwise_iff_get.1 this i j k
  --> k : j < i
  rw [norm_sub_rev];/-> ⊢ 7.1 ^ 2 < ‖RR j - RR i‖ ^ 2 -/ exact List.pairwise_iff_get.1 this j i k
lemma Rd (i j) (h:i≠j):7.1 ≤ ‖RR i-RR j‖:=(Rd' i j h).le
def NR:ℝ:=(∑i,∑j,324*‖RR i-RR j‖⁻¹)/2
def VN (y:Space):ℝ:=∑c,18*‖y-RR c‖⁻¹
lemma VNl:LocallyIntegrable VN:=locallyIntegrable_finset_sum _ fun c _=>(kli _).smul (18:ℝ)
def VT {n} (x:Cf n):=(∑i,∑j,‖x i-x j‖⁻¹)/2-∑i,VN (x i)+NR
lemma VTe {n up}:(molecule n up nuclei).potential=VT := by
  have a n (R:Cf n):nuclearRepulsion (List.ofFn fun i=>(18,R i))=(∑i,∑j,324*‖R i-R j‖⁻¹)/2 := by
    induction n with
    --> R : Cf 0
    | zero => simp [nuclearRepulsion]
    | succ n h =>
      --> h : ∀ (R : Cf n), nuclearRepulsion (List.ofFn fun i => (18, R i)) = (∑ i, ∑ j, 324 * ‖R i - R j‖⁻¹) / 2
      --> R : Cf (n + 1)
      rw [List.ofFn_succ,nuclearRepulsion,h];norm_num [Fin.sum_univ_succ,List.sum_ofFn,Finset.sum_add_distrib,norm_sub_rev _ (R 0),div_eq_mul_inv];/-> ⊢ ∑ x, 324 * ‖R 0 - R x.succ‖⁻¹ + (∑ i, ∑ j, 324 * ‖R i.succ - R j.succ‖⁻¹) * (1 / 2) = (∑ i, 324 * ‖R 0 - R i.succ‖⁻¹ + (∑ i, 324 * ‖R 0 - R i.succ‖⁻¹ + ∑ i, ∑ j, 324 * ‖R i.succ - R j.succ‖⁻¹)) * (1 / 2) -/ ring
  ext x
  --> x : Fin n → Space  ⊢ (molecule n up nuclei).potential x = VT x
  have b:∑i,∑j,‖x i-x j‖⁻¹=2*∑i,∑j∈Finset.Iio i,‖x i-x j‖⁻¹ := by
    simp only [←Finset.filter_gt_eq_Iio,Finset.sum_filter,two_mul]
    --> ⊢ ∑ i, ∑ j, ‖x i - x j‖⁻¹ = (∑ x_1, ∑ a, if a < x_1 then ‖x x_1 - x a‖⁻¹ else 0) + ∑ x_1, ∑ a, if a < x_1 then ‖x x_1 - x a‖⁻¹ else 0
    conv_rhs => arg 2;rw [Finset.sum_comm]
    --> ⊢ ∑ i, ∑ j, ‖x i - x j‖⁻¹ = … + ∑ y, ∑ x_1, if y < x_1 then ‖x x_1 - x y‖⁻¹ else 0
    simp only [←Finset.sum_add_distrib];congr 1;ext i;congr 1;ext j
    --> i j : Fin n
    --> ⊢ ‖x i - x j‖⁻¹ = (if j < i then ‖x i - x j‖⁻¹ else 0) + if i < j then ‖x j - x i‖⁻¹ else 0
    rcases lt_trichotomy i j with h|h|h
    --> h : i < j
    · simp [h,h.not_gt,norm_sub_rev]
    --> h : i = j
    · simp [h]
    --> h : j < i
    · simp [h,h.not_gt]
  simp only [molecule,VT,b,nuce,a,NR,coulomb,List.map_ofFn,List.sum_ofFn];simp [VN,div_eq_mul_inv];/-> ⊢ ∑ x_1, ∑ x_2 < x_1, ‖x x_1 - x x_2‖⁻¹ = (2 * ∑ i, ∑ j < i, ‖x i - x j‖⁻¹) * 2⁻¹ -/ ring
lemma VEl {n}:LocallyIntegrable fun x:Cf (n+1)=>∑i,∑j,‖x i-x j‖⁻¹:=locallyIntegrable_finset_sum _ fun i _=>locallyIntegrable_finset_sum _ fun j _=>li2 i j
lemma VTl {n}:LocallyIntegrable (VT (n:=n+1)) := by
  unfold VT;simp only [div_eq_inv_mul]
  --> ⊢ LocallyIntegrable (fun x => 2⁻¹ * ∑ i, ∑ j, ‖x i - x j‖⁻¹ - ∑ i, VN (x i) + NR) volume
  exact ((VEl.smul (2⁻¹:ℝ)).sub (locallyIntegrable_finset_sum _ fun i _=>li1 VNl i)).add (locallyIntegrable_const _)
def EN {n} (f:Cf n→ℝ):=(∫x,kinetic (fun _=>1) f x)+∫x,VT x*f x^2
lemma ENe {n up} {f:Cf (n+1)→ℝ} (c:ContDiff ℝ 1 f) (k:HasCompactSupport f):(molecule (n+1) up nuclei).energy f=EN f := by
  rw [Particles.energy,VTe];/-> ⊢ ∫ (x : Fin (n + 1) → Space), kinetic (molecule (n + 1) up nuclei).mass f x + VT x * f x ^ 2 = EN f -/ exact integral_add (kini c k).1 (wi VTl (c.continuous.pow 2) (csq k))
section
open Numerics
lemma Bd.li {f g:Space→ℝ} (a:Bd f) (h:LocallyIntegrable g):LocallyIntegrable fun x=>g x*f x:=locallyIntegrable_iff.2 fun K k=>a.onm k (h.integrableOn_isCompact k)
def WW (x:Space):=1*stp vv ‖x‖-‖x‖⁻¹*stp zz ‖x‖
lemma WWl (c):LocallyIntegrable fun x=>WW (x-c):=(((stpb _).cp (by fun_prop)).li (locallyIntegrable_const 1)).sub (((stpb _).cp (by fun_prop)).li (kli c))
def Fo (a:Fin 4) (k:ℕ) (x:Space):=‖x‖⁻¹*(stp (ff (la a) k) ‖x‖*YY a (‖x‖⁻¹•x))
lemma csb {f:Space→ℝ} (R:ℝ) (h:∀x,R < ‖x‖→f x=0):HasCompactSupport f:=.intro (isCompact_closedBall 0 R) fun x m=>h x (by simpa using m)
lemma FoL (a k):MemLp (Fo a k) 2 := by
  have s:=(stpb (ff (la a) k)).1
  --> s : Measurable (stp (ff (la a) k))
  have m:Measurable (Fo a k):=by unfold Fo;/-> ⊢ Measurable fun x => ‖x‖⁻¹ * (stp (ff (la a) k) ‖x‖ * YY a (‖x‖⁻¹ • x)) -/ fun_prop
  rw [memLp_two_iff_integrable_sq m.aestronglyMeasurable]
  --> ⊢ Integrable (fun x => Fo a k x ^ 2) volume
  obtain ⟨C,c⟩:=((((stpb (ff (la a) k)).cp (continuous_fst (Y:=Space))).mul (bdc (Yc a).snd')).pow 2).2 _ ((isCompact_Icc (a:=0) (b:=3.55)).prod (isCompact_closedBall 0 1))
  --> C : ℝ
  --> c : ∀ x ∈ Icc 0 3.55 ×ˢ Metric.closedBall 0 1, ‖(fun x => (stp (ff (la a) k) x.1 * YY a x.2) ^ 2) x‖ ≤ C
  have l:LocallyIntegrable fun x=>Fo a k x^2:=locallyIntegrable_of_norm_le_rpow (C:=|C|) (α:=2) (by simp) (by norm_num) (.of_forall fun x=>by
    --> x : Space  ⊢ ‖Fo a k x ^ 2‖ ≤ |C| * ‖x‖ ^ (-2)
    rcases le_or_gt ‖x‖ 3.55 with h|h
    --> h : ‖x‖ ≤ 3.55
    · have:=(c (‖x‖,‖x‖⁻¹•x) ⟨⟨norm_nonneg _,h⟩,by simpa [norm_smul] using inv_mul_le_one⟩).trans (le_abs_self C)
      --> this : ‖(fun x => (stp (ff (la a) k) x.1 * YY a x.2) ^ 2) (‖x‖, ‖x‖⁻¹ • x)‖ ≤ |C|
      rw [Fo,mul_pow,norm_mul,mul_comm];/-> ⊢ ‖(stp (ff (la a) k) ‖x‖ * YY a (‖x‖⁻¹ • x)) ^ 2‖ * ‖‖x‖⁻¹ ^ 2‖ ≤ |C| * ‖x‖ ^ (-2) -/ exact mul_le_mul this (by simp [Real.rpow_neg]) (norm_nonneg _) (abs_nonneg _)
    --> h : 3.55 < ‖x‖
    simp [Fo,stpz h];positivity) (m.pow_const 2).aestronglyMeasurable
  exact (l.integrableOn_isCompact (isCompact_closedBall 0 3.55)).integrable_of_forall_notMem_eq_zero fun x m=>by simp at m;/-> x : Space;  m : 3.55 < ‖x‖  ⊢ Fo a k x ^ 2 = 0 -/ simp [Fo,stpz m]
lemma Foe (a k) {r w} (p:0 < r) (m:‖w‖=1):Fo a k ((r:ℝ)•w)=r⁻¹*stp (ff (la a) k) r*YY a w := by simp [Fo,nsm p.le m,p.ne',mul_assoc]
lemma Fon (a k):∫x,Fo a k x^2=κ*∑i∈Finset.range NN,ff (la a) k i^2*hh i := by
  rw [polarR (R:=3.55) (FoL a k).integrable_sq (by norm_num) fun x m=>by simp [Fo,stpz m],icg (g:=fun r=>stp (ff (la a) k) r^2) (by norm_num),cells (by fun_prop)]
  --> ⊢ κ * ∑ i ∈ Finset.range NN, ∫ (r : ℝ) in gr i..gr (i + 1), stp (ff (la a) k) r ^ 2 = …
  · refine congrArg _ (Finset.sum_congr rfl fun i m=>?_)
    --> i : ℕ;  m : i ∈ Finset.range NN
    --> ⊢ ∫ (r : ℝ) in gr i..gr (i + 1), stp (ff (la a) k) r ^ 2 = ff (la a) k i ^ 2 * hh i
    rw [icg (g:=fun _=>ff (la a) k i^2) (grm i.lt_succ_self).le fun r a b=>by rw [stpe (Finset.mem_range.1 m) a b.le]];/-> ⊢ ∫ (r : ℝ) in gr i..gr i.succ, ff (la a) k i ^ 2 = ff (la a) k i ^ 2 * hh i -/ simp [hh,mul_comm]
  --> ⊢ ∀ (r : ℝ), 0 < r → r < 3.55 → r ^ 2 * ∫ (w : Space), Fo a k (r • w) ^ 2 ∂σ = stp (ff (la a) k) r ^ 2
  intro r p _
  --> r : ℝ;  p : 0 < r;  a✝ : r < 3.55
  rw [scg (g:=fun w=>(r⁻¹*stp (ff (la a) k) r)^2*(YY a w*YY a w)) fun w m=>by rw [Foe a k p m];ring,integral_const_mul,←II,Yo,if_pos rfl];/-> ⊢ r ^ 2 * ((r⁻¹ * stp (ff (la a) k) r) ^ 2 * 1) = stp (ff (la a) k) r ^ 2 -/ field_simp
lemma ball1 (F:Facts) {u} (h:ContDiff ℝ 1 u) (k:HasCompactSupport u):0 ≤ (∫x in Metric.ball 0 3.55,TT u x)+(∫x,WW x*u x^2)+κ⁻¹*∑a,∑k:Fin 3,(∫x,Fo a k x*u x)^2 := by
  have c:=h.continuous;have t:=TTc h
  --> c : Continuous u;  t : Continuous (TT u)
  have A a j:∫x,Fo a j x*u x=κ*∫r in 0..3.55,stp (ff (la a) j) r*(r*II (fun w=>u (r•w)) (YY a)) := by
    rw [polarR (R:=3.55) (wi ((FoL a j).locallyIntegrable (by norm_num)) c k) (by norm_num) fun x m=>by simp [Fo,stpz m]]
    --> ⊢ κ * ∫ (r : ℝ) in 0..3.55, r ^ 2 * ∫ (w : Space), Fo a j (r • w) * u (r • w) ∂σ = …
    refine congrArg (κ*·) ?_;refine icg (by norm_num) fun r p _=>?_
    --> r : ℝ;  p : 0 < r;  x✝ : r < 3.55
    --> ⊢ r ^ 2 * ∫ (w : Space), Fo a j (r • w) * u (r • w) ∂σ = stp (ff (la a) j) r * (r * II (fun w => u (r • w)) (YY a))
    simp only [II,←integral_const_mul];/-> ⊢ ∫ (a_1 : Space), r ^ 2 * (Fo a j (r • a_1) * u (r • a_1)) ∂σ = ∫ (a_1 : Space), stp (ff (la a) j) r * (r * (u (r • a_1) * YY a a_1)) ∂σ -/ exact scg fun w m=>by rw [Foe a j p m];/-> w : Space;  m : ‖w‖ = 1  ⊢ r ^ 2 * (r⁻¹ * stp (ff (la a) j) r * YY a w * u (r • w)) = stp (ff (la a) j) r * (r * (u (r • w) * YY a w)) -/ field_simp
  have B:∫x,WW x*u x^2=κ*∫r in 0..3.55,ww 0 r*∫w,u (r•w)^2 ∂σ := by
    rw [polarR (R:=3.55) (wi (W:=WW) (by simpa using WWl 0) (by fun_prop) (csq k)) (by norm_num) fun x m=>by simp [WW,stpz m]]
    --> ⊢ κ * ∫ (r : ℝ) in 0..3.55, r ^ 2 * ∫ (w : Space), WW (r • w) * u (r • w) ^ 2 ∂σ = …
    refine congrArg (κ*·) ?_;refine icg (by norm_num) fun r p _=>?_
    --> r : ℝ;  p : 0 < r;  x✝ : r < 3.55
    --> ⊢ r ^ 2 * ∫ (w : Space), WW (r • w) * u (r • w) ^ 2 ∂σ = ww 0 r * ∫ (w : Space), u (r • w) ^ 2 ∂σ
    simp only [←integral_const_mul];/-> ⊢ ∫ (a : Space), r ^ 2 * (WW (r • a) * u (r • a) ^ 2) ∂σ = ∫ (a : Space), ww 0 r * u (r • a) ^ 2 ∂σ -/ exact scg fun w m=>by simp [WW,ww,nsm p.le m];/-> w : Space;  m : ‖w‖ = 1  ⊢ r ^ 2 * ((stp vv r - r⁻¹ * stp zz r) * u (r • w) ^ 2) = (stp vv r * r ^ 2 - stp zz r * r) * u (r • w) ^ 2 -/ field_simp
  rw [B,polarB (((bdc t).on (isCompact_closedBall 0 _)).mono_set Metric.ball_subset_closedBall) (by norm_num)]
  --> ⊢ 0 ≤ ((κ * ∫ (r : ℝ) in 0..3.55, r ^ 2 * ∫ (w : Space), TT u (r • w) ∂σ) + κ * ∫ (r : ℝ) in 0..3.55, ww 0 r * ∫ (w : Space), u (r • w) ^ 2 ∂σ) + …
  have b:=ball0 F h
  --> b : 0 ≤ (∫ (r : ℝ) in 0..3.55, r ^ 2 * ∫ (w : Space), TT u (r • w) ∂σ + ww 0 r * ∫ (w : Space), u (r • w) ^ 2 ∂σ) + ∑ a, ∑ k ∈ Finset.range 3, (∫ (r : ℝ) in 0..3.55, stp (ff (la a) k) r * (r * II (fun w => u (r • w)) (YY a))) ^ 2
  rw [intervalIntegral.integral_add ((Bd.id.pow 2).mul (bdc (scont (by fun_prop)))).ii ((wwb 0).mul (bdc (scont (by fun_prop)))).ii] at b
  --> b : 0 ≤ ((∫ (x : ℝ) in 0..3.55, x ^ 2 * ∫ (x_1 : Space), TT u (x • x_1) ∂σ) + ∫ (x : ℝ) in 0..3.55, ww 0 x * ∫ (x_1 : Space), u (x • x_1) ^ 2 ∂σ) + …
  simp only [Finset.sum_range] at b
  --> b : 0 ≤ … + ∑ x, ∑ i, (∫ (r : ℝ) in 0..3.55, stp (ff (la x) ↑i) r * (r * II (fun w => u (r • w)) (YY x))) ^ 2
  simp only [A,mul_pow,←Finset.mul_sum]
  --> ⊢ 0 ≤ … + κ⁻¹ * (κ ^ 2 * ∑ i, ∑ i_1, (∫ (r : ℝ) in 0..3.55, stp (ff (la i) ↑i_1) r * (r * II (fun w => u (r • w)) (YY i))) ^ 2)
  rw [sq κ,mul_assoc,inv_mul_cancel_left₀ kp.ne',←mul_add,←mul_add];/-> ⊢ 0 ≤ κ * (((∫ (r : ℝ) in 0..3.55, …) + …) + …) -/ exact mul_nonneg kp.le b
lemma oneb (F:Facts) (u) (h:ContDiff ℝ 1 u) (k:HasCompactSupport u):0 ≤ (∫x,TT u x)+(∫x,(∑c,WW (x-RR c))*u x^2)+κ⁻¹*∑a:Fin 13×Fin 4×Fin 3,(∫x,Fo a.2.1 a.2.2 (x-RR a.1)*u x)^2 := by
  have t:Integrable (TT u):=integrable_finset_sum _ fun j _=>(((pdc h j).pow 2).integrable_of_hasCompactSupport (csq (k.fderiv_apply ℝ _))).div_const 2
  have A c:0 ≤ (∫x in Metric.ball c 3.55,TT u x)+(∫x,WW (x-c)*u x^2)+κ⁻¹*∑a,∑k:Fin 3,(∫x,Fo a k (x-c)*u x)^2 := by
    have b:=ball1 F (u:=fun x=>u (x+c)) (by fun_prop) (k.comp_homeomorph (.addRight c))
    --> b : 0 ≤ ((∫ (x : Space) in Metric.ball 0 3.55, TT (fun x => u (x + c)) x) + ∫ (x : Space), WW x * u (x + c) ^ 2) + κ⁻¹ * ∑ a, ∑ k, (∫ (x : Space), Fo a (↑k) x * u (x + c)) ^ 2
    have e (f g:Space→ℝ):∫x,f (x-c)*g x=∫x,f x*g (x+c):=by rw [←integral_add_right_eq_self _ c];/-> ⊢ ∫ (x : Space), f (x + c - c) * g (x + c) ∂volume = ∫ (x : Space), f x * g (x + c) -/ simp
    simp only [e];convert b using 3
    --> ⊢ ∫ (x : Space) in Metric.ball c 3.55, TT u x = ∫ (x : Space) in Metric.ball 0 3.55, TT (fun x => u (x + c)) x
    rw [←integral_indicator measurableSet_ball,←integral_indicator measurableSet_ball,←integral_add_right_eq_self _ c];/-> ⊢ ∫ (x : Space), (Metric.ball c 3.55).indicator (TT u) (x + c) ∂volume = ∫ (x : Space), (Metric.ball 0 3.55).indicator (TT fun x => u (x + c)) x -/ simp [indicator,TT,pd,fderiv_comp_add_right]
  have B:=Finset.sum_nonneg (s:=Finset.univ) fun i _=>A (RR i)
  --> B : 0 ≤ ∑ i, (((∫ (x : Space) in Metric.ball (RR i) 3.55, TT u x) + ∫ (x : Space), WW (x - RR i) * u x ^ 2) + κ⁻¹ * ∑ a, ∑ k, (∫ (x : Space), Fo a (↑k) (x - RR i) * u x) ^ 2)
  rw [Finset.sum_add_distrib,Finset.sum_add_distrib,←Finset.mul_sum,←integral_iUnion_fintype (fun _=>measurableSet_ball) (fun i j n=>Metric.ball_disjoint_ball (by rw [dist_eq_norm];linarith [Rd i j n])) fun _=>t.integrableOn] at B
  --> B : 0 ≤ ((∫ (x : Space) in ⋃ i, Metric.ball (RR i) 3.55, TT u x) + ∑ x, ∫ (x_1 : Space), WW (x_1 - RR x) * u x_1 ^ 2) + κ⁻¹ * ∑ i, …
  simp only [Finset.sum_mul,Fintype.sum_prod_type]
  --> ⊢ 0 ≤ ((∫ (x : Space), TT u x) + ∫ (x : Space), ∑ i, WW (x - RR i) * u x ^ 2) + κ⁻¹ * ∑ x, ∑ x_1, ∑ x_2, (∫ (x_3 : Space), Fo x_1 (↑x_2) (x_3 - RR x) * u x_3) ^ 2
  rw [integral_finset_sum _ fun c _=>wi (WWl _) (by fun_prop) (csq k)]
  --> ⊢ 0 ≤ (∫ (x : Space), TT u x) + ∑ i, ∫ (a : Space), WW (a - RR i) * u a ^ 2 ∂volume + …
  exact B.trans (add_le_add (add_le_add (setIntegral_le_integral t (.of_forall fun x=>by unfold TT;positivity)) le_rfl) le_rfl)
lemma pick (F:Facts) (x:Space) (h:∀c,0 < ‖x-RR c‖):∃a,0 < a ∧ mu+∑c,WW (x-RR c) ≤  -∑c,ZZ a ‖x-RR c‖/‖x-RR c‖-3/5/a := by
  have ⟨_,_,_,_,f,⟨p,g⟩,_⟩:=F
  --> left✝³ : ∀ a < 5, raw a 1 = 0 ∧ ∑ i ∈ Finset.range 104, raw a i * (7 / 2) ^ i = 0 ∧ ∑ i ∈ Finset.range 104, raw a i * (↑i * (7 / 2) ^ (i - 1)) = 0
  --> left✝² : ∀ a < 5, 0 < nr a;  left✝¹ : 13 * (eT - 36 * eV + 2 * eJ - eK) < -6844.931
  --> left✝ : (∀ k < nb, 0 < bq k ∧ 0 < br k) ∧ ∑ k ∈ Finset.range nb, bq k ≤ 18;  f : ∀ i < NN, 0 < aa i
  --> p : 0 < ao;  g : mu ≤ -13 * (ZZ ao 3.55 / 3.55) - 3 / 5 / ao
  --> right✝ : (∀ l < 3, ∀ i < NN, 0 ≤ kk l i) ∧ (∀ l < 3, ∀ t < 2 * NN, 0 < sk l t + PP (2 * t + 1) l 0 0) ∧ -7172.231 ≤ 234 * mu - 26 * (tr 0 + 3 * tr 1) - 13 / 2 * DD ∧ True
  by_cases e:∃c,‖x-RR c‖ ≤ 3.55
  --> e : ∃ c, ‖x - RR c‖ ≤ 3.55
  · obtain ⟨c,e⟩:=e
    --> c : Fin 13;  e : ‖x - RR c‖ ≤ 3.55
    have E n:‖x-RR c‖ ≤ gr n→∃i < n,gr i < ‖x-RR c‖ ∧ ‖x-RR c‖ ≤ gr (i+1) := by
      induction n with
      --> ⊢ ‖x - RR c‖ ≤ gr 0 → ∃ i < 0, gr i < ‖x - RR c‖ ∧ ‖x - RR c‖ ≤ gr (i + 1)
      | zero => intro k;/-> k : ‖x - RR c‖ ≤ gr 0 -/ linarith [gr0,h c]
      | succ n ih =>
        --> ih : ‖x - RR c‖ ≤ gr n → ∃ i < n, gr i < ‖x - RR c‖ ∧ ‖x - RR c‖ ≤ gr (i + 1)
        --> ⊢ ‖x - RR c‖ ≤ gr (n + 1) → ∃ i < n + 1, gr i < ‖x - RR c‖ ∧ ‖x - RR c‖ ≤ gr (i + 1)
        intro k;rcases le_or_gt ‖x-RR c‖ (gr n) with j|j
        --> k : ‖x - RR c‖ ≤ gr (n + 1);  j : ‖x - RR c‖ ≤ gr n
        · exact (ih j).imp fun i a=>⟨by omega,a.2⟩
        --> k : ‖x - RR c‖ ≤ gr (n + 1);  j : gr n < ‖x - RR c‖
        exact ⟨n,by omega,j,k⟩
    obtain ⟨i,m,a,b⟩:=E NN (by rwa [grN])
    --> i : ℕ;  m : i < NN;  a : gr i < ‖x - RR c‖;  b : ‖x - RR c‖ ≤ gr (i + 1)
    have G:gr (i+1) ≤ 3.55:=(grm.monotone m).trans grN.le
    refine ⟨aa i,f i m,?_⟩
    --> ⊢ mu + ∑ c, WW (x - RR c) ≤ -∑ c, ZZ (aa i) ‖x - RR c‖ / ‖x - RR c‖ - 3 / 5 / aa i
    let T d:=WW (x-RR d)+ZZ (aa i) ‖x-RR d‖/‖x-RR d‖
    have A:=Finset.sum_le_card_nsmul (Finset.univ.erase c) T (ZZ (aa i) (7.1-gr (i+1))/(7.1-gr (i+1))) fun d n=>by
      --> d : Fin 13;  n : d ∈ Finset.univ.erase c  ⊢ T d ≤ ZZ (aa i) (7.1 - gr (i + 1)) / (7.1 - gr (i + 1))
      have u:=Rd' d c (Finset.ne_of_mem_erase n)
      --> u : 7.1 < ‖RR d - RR c‖
      have v:=dist_triangle_left (RR d) (RR c) x;simp only [dist_eq_norm] at v
      --> v : ‖RR d - RR c‖ ≤ ‖x - RR d‖ + ‖x - RR c‖
      simp only [T,WW,stpz (show 3.55 < ‖x-RR d‖ by linarith),mul_zero,sub_zero,zero_add]
      --> ⊢ ZZ (aa i) ‖x - RR d‖ / ‖x - RR d‖ ≤ ZZ (aa i) (7.1 - gr (i + 1)) / (7.1 - gr (i + 1))
      exact ZZm F (f i m) (by linarith) (by linarith)
    --> A : (Finset.univ.erase c).sum T ≤ (Finset.univ.erase c).card • (ZZ (aa i) (7.1 - gr (i + 1)) / (7.1 - gr (i + 1)))
    rw [Finset.sum_erase_eq_sub (by simp),show (Finset.univ.erase c).card=12 by simp,Finset.sum_add_distrib,nsmul_eq_mul] at A
    --> A : ∑ x_1, WW (x - RR x_1) + ∑ x_1, ZZ (aa i) ‖x - RR x_1‖ / ‖x - RR x_1‖ - (WW (x - RR c) + ZZ (aa i) ‖x - RR c‖ / ‖x - RR c‖) ≤ ↑12 * …
    have B:T c ≤ vv i+(if i=0 then 0 else ZZ (aa i) (gr i)/gr i) := by
      simp only [T,WW,stpe m a b,zz];split_ifs with z
      --> z : i = 0  ⊢ 1 * vv i - ‖x - RR c‖⁻¹ * 18 + ZZ (aa i) ‖x - RR c‖ / ‖x - RR c‖ ≤ vv i + 0
      · linear_combination div_le_div_of_nonneg_right (ZZb F (f i m) (h c).le) (h c).le
      --> z : ¬i = 0
      --> ⊢ 1 * vv i - ‖x - RR c‖⁻¹ * 0 + ZZ (aa i) ‖x - RR c‖ / ‖x - RR c‖ ≤ vv i + ZZ (aa i) (gr i) / gr i
      linarith [ZZm F (f i m) (gr0 ▸ grm (Nat.pos_of_ne_zero z)) a.le]
    rw [vv] at B;push_cast at A;/-> A : ∑ x_1, WW (x - RR x_1) + ∑ x_1, ZZ (aa i) ‖x - RR x_1‖ / ‖x - RR x_1‖ - (WW (x - RR c) + ZZ (aa i) ‖x - RR c‖ / ‖x - RR c‖) ≤ 12 * (ZZ (aa i) (7.1 - gr (i + 1)) / (7.1 - gr (i + 1)));  B : T c ≤ (-…) - 12 * (ZZ (aa i) (7.1 - gr (i + 1)) / (7.1 - gr (i + 1))) - 3 / 5 / aa i - mu + if i = 0 then 0 else ZZ (aa i) (gr i) / gr i -/ linarith
  --> e : ¬∃ c, ‖x - RR c‖ ≤ 3.55
  push Not at e
  --> e : ∀ (c : Fin 13), 3.55 < ‖x - RR c‖
  refine ⟨ao,p,?_⟩
  --> ⊢ mu + ∑ c, WW (x - RR c) ≤ -∑ c, ZZ ao ‖x - RR c‖ / ‖x - RR c‖ - 3 / 5 / ao
  have:=Finset.sum_le_sum (s:=Finset.univ) fun c _=>ZZm F p (by norm_num) (e c).le
  --> this : ∑ i, ZZ ao ‖x - RR i‖ / ‖x - RR i‖ ≤ ∑ i, ZZ ao 3.55 / 3.55
  simp [WW,stpz (e _)] at this ⊢;/-> this : ∑ i, ZZ ao ‖x - RR i‖ / ‖x - RR i‖ ≤ 13 * (ZZ ao 3.55 / 3.55)  ⊢ mu ≤ -∑ c, ZZ ao ‖x - RR c‖ / ‖x - RR c‖ - 3 / 5 / ao -/ linarith
lemma aeN {n} (i j:Fin n) (h:i≠j):∀ᵐx:Cf n,0 < ‖x i-x j‖ := by
  have:=Measure.addHaar_submodule (volume:Measure (Cf n)) (LinearMap.eqLocus (LinearMap.proj (R:=ℝ) (φ:=fun _=>Space) i) (LinearMap.proj j)) (fun e=>by
    --> e : (LinearMap.proj i).eqLocus (LinearMap.proj j) = ⊤  ⊢ False
    have:=Submodule.eq_top_iff'.1 e (Pi.single i (ee 0));/-> this : Pi.single i (ee 0) ∈ (LinearMap.proj i).eqLocus (LinearMap.proj j) -/ simp [h.symm] at this)
  --> this : volume ↑((LinearMap.proj i).eqLocus (LinearMap.proj j)) = 0
  exact (measure_eq_zero_iff_ae_notMem.1 this).mono fun x m=>norm_pos_iff.2 (sub_ne_zero.2 m)
lemma lower (F:Facts) {n up} {f} (S:(molecule (n+1) up nuclei).IsState f):(n+1)*mu-26*(tr 0+3*tr 1)-13/2*DD ≤ (molecule (n+1) up nuclei).energy f := by
  obtain ⟨c,k,P,o⟩:=S
  --> c : ContDiff ℝ (↑⊤) f;  k : HasCompactSupport f;  P : (molecule (n + 1) up nuclei).Allowed f
  --> o : ∫ (x : Fin (n + 1) → Space), f x ^ 2 = 1
  replace c:ContDiff ℝ 1 f:=c.of_le (by simp)
  have w:=locallyIntegrable_finset_sum Finset.univ fun c _=>WWl (RR c)
  --> w : LocallyIntegrable (fun a => ∑ i, WW (a - RR i)) volume
  have A:=many (F:=fun (a:Fin 13×Fin 4×Fin 3) x=>Fo a.2.1 a.2.2 (x-RR a.1)) (fun a=>(FoL _ _).comp_measurePreserving (measurePreserving_sub_right _ _)) w (inv_pos.2 kp).le (oneb F) c k o P
  --> A : 0 ≤ ((∫ (x : Fin (n + 1) → Space), kinetic (fun x => 1) f x) + ∫ (x : Cf (n + 1)), (∑ i, ∑ i_1, WW (x i - RR i_1)) * f x ^ 2) + κ⁻¹ * ∑ a, 2 * ∫ (y : Space), Fo a.2.1 (↑a.2.2) (y - RR a.1) ^ 2
  have e:κ⁻¹*∑a:Fin 13×Fin 4×Fin 3,2*∫x,Fo a.2.1 a.2.2 (x-RR a.1)^2=26*(tr 0+3*tr 1) := by
    have b a c:∑k:Fin 3,∫x,Fo a k (x-c)^2=κ*tr (la a) := by
      rw [tr,Finset.sum_range,Finset.mul_sum];/-> ⊢ ∑ k, ∫ (x : Space), Fo a (↑k) (x - c) ^ 2 = ∑ i, κ * ∑ i_1 ∈ Finset.range NN, ff (la a) (↑i) i_1 ^ 2 * hh i_1 -/ exact Finset.sum_congr rfl fun k _=>(integral_sub_right_eq_self (fun x=>Fo a k x^2) c).trans (Fon a k)
    simp only [←Finset.mul_sum,Fintype.sum_prod_type,b];rw [Fin.sum_univ_succ (n:=3)];have:=kp;simp [la];field_simp;/-> this : 0 < κ  ⊢ 2 * 13 * (tr 0 + 3 * tr 1) = (tr 0 + 3 * tr 1) * 26 -/ ring
  have i1:Integrable fun x=>(∑i,∑c,WW (x i-RR c))*f x^2:=wi (locallyIntegrable_finset_sum _ fun i _=>li1 w i) (c.continuous.pow 2) (csq k)
  have i2:Integrable fun x=>((n+1)*mu-13/2*DD)*f x^2:=wi (locallyIntegrable_const _) (c.continuous.pow 2) (csq k)
  have B:_ ≤ ∫x,VT x*f x^2:=integral_mono_ae (i1.add i2) (wi VTl (c.continuous.pow 2) (csq k)) (by
    --> ⊢ ((fun x => (∑ i, ∑ c, WW (x i - RR c)) * f x ^ 2) + fun x => ((↑n + 1) * mu - 13 / 2 * DD) * f x ^ 2) ≤ᵐ[volume] fun x => VT x * f x ^ 2
    have u:∀ᵐx:Cf (n+1),∀i j,i≠j→0 < ‖x i-x j‖:=by simp only [eventually_all];/-> ⊢ ∀ (i i_1 : Fin (n + 1)), i ≠ i_1 → ∀ᵐ (x : Cf (n + 1)), 0 < ‖x i - x i_1‖ -/ exact aeN
    have v:∀ᵐx:Cf (n+1),∀i c,0 < ‖x i-RR c‖:=by simp only [eventually_all,norm_pos_iff,sub_ne_zero];/-> ⊢ ∀ (i : Fin (n + 1)) (i_1 : Fin 13), ∀ᵐ (x : Cf (n + 1)), x i ≠ RR i_1 -/ exact fun i c=>Measure.ae_eval_ne _ _ _
    filter_upwards [u,v] with x u v
    --> x : Cf (n + 1);  u : ∀ (i j : Fin (n + 1)), i ≠ j → 0 < ‖x i - x j‖
    --> v : ∀ (i : Fin (n + 1)) (c : Fin 13), 0 < ‖x i - RR c‖  ⊢ … x ≤ VT x * f x ^ 2
    choose a p q using fun i=>pick F (x i) (v i)
    --> a : Fin (n + 1) → ℝ;  p : ∀ (i : Fin (n + 1)), 0 < a i
    --> q : ∀ (i : Fin (n + 1)), mu + ∑ c, WW (x i - RR c) ≤ -∑ c, ZZ (a i) ‖x i - RR c‖ / ‖x i - RR c‖ - 3 / 5 / a i
    have O:=onsager F x RR a p u (fun i j n=>by linarith [Rd i j n]) v
    --> O : ∑ i, (∑ c, (18 - ZZ (a i) ‖x i - RR c‖) / ‖x i - RR c‖ - 3 / 5 / a i) - 13 / 2 * DD ≤ (∑ i, ∑ j, ‖x i - x j‖⁻¹) / 2 + (∑ i, ∑ j, 324 * ‖RR i - RR j‖⁻¹) / 2
    have Q:=Finset.sum_le_sum (s:=Finset.univ) fun i _=>q i
    --> Q : ∑ i, (mu + ∑ c, WW (x i - RR c)) ≤ ∑ i, (-∑ c, ZZ (a i) ‖x i - RR c‖ / ‖x i - RR c‖ - 3 / 5 / a i)
    rw [Pi.add_apply,←add_mul];apply mul_le_mul_of_nonneg_right _ (sq_nonneg _)
    --> ⊢ ∑ i, ∑ c, WW (x i - RR c) + ((↑n + 1) * mu - 13 / 2 * DD) ≤ VT x
    simp only [sub_div,Finset.sum_sub_distrib,Finset.sum_add_distrib,Finset.sum_neg_distrib,Finset.sum_const,Finset.card_fin,nsmul_eq_mul,div_eq_mul_inv (18:ℝ)] at O Q
    --> O : ∑ x_1, ∑ x_2, 18 * ‖x x_1 - RR x_2‖⁻¹ - ∑ x_1, ∑ x_2, ZZ (a x_1) ‖x x_1 - RR x_2‖ / ‖x x_1 - RR x_2‖ - ∑ x, 3 / 5 / a x - 13 / 2 * DD ≤ …
    --> Q : ↑(n + 1) * mu + ∑ x_1, ∑ c, WW (x x_1 - RR c) ≤ -∑ x_1, ∑ c, ZZ (a x_1) ‖x x_1 - RR c‖ / ‖x x_1 - RR c‖ - ∑ x, 3 / 5 / a x
    unfold VT VN NR;push_cast at Q;/-> Q : (↑n + 1) * mu + ∑ x_1, ∑ c, WW (x x_1 - RR c) ≤ …  ⊢ … ≤ (∑ i, ∑ j, ‖x i - x j‖⁻¹) / 2 - ∑ i, ∑ c, 18 * ‖x i - RR c‖⁻¹ + (∑ i, ∑ j, 324 * ‖RR i - RR j‖⁻¹) / 2 -/ linarith)
  --> B : ∫ (x : Cf (n + 1)), ((fun x => (∑ i, ∑ c, WW (x i - RR c)) * f x ^ 2) + fun x => ((↑n + 1) * mu - 13 / 2 * DD) * f x ^ 2) x ≤ ∫ (x : Cf (n + 1)), VT x * f x ^ 2
  rw [integral_add' i1 i2,integral_const_mul,o] at B
  --> B : (∫ (a : Fin (n + 1) → Space), (∑ i, ∑ c, WW (a i - RR c)) * f a ^ 2) + ((↑n + 1) * mu - 13 / 2 * DD) * 1 ≤ ∫ (x : Cf (n + 1)), VT x * f x ^ 2
  rw [ENe c k,EN];/-> ⊢ … ≤ (∫ (x : Fin (n + 1) → Space), kinetic (fun x => 1) f x) + ∫ (x : Cf (n + 1)), VT x * f x ^ 2 -/ linarith
end
section
open Function Convolution
variable {n:ℕ}
lemma upS {up} {E:ℝ} (H:∀f,(molecule (n+1) up nuclei).IsState f→E ≤ (molecule (n+1) up nuclei).energy f) {f:Cf (n+1)→ℝ} (c:ContDiff ℝ (⊤:ℕ∞) f) (k:HasCompactSupport f) (P:Pauli up f) (p:0 < ∫x,f x^2):E ≤ EN f/∫x,f x^2 := by
  obtain ⟨t,e⟩:∃t:ℝ,t^2=(∫x,f x^2)⁻¹:=⟨_,Real.sq_sqrt (by positivity)⟩
  have C:ContDiff ℝ (⊤:ℕ∞) (t•f):=c.const_smul t
  have K:HasCompactSupport (t•f):=k.mul_left
  have:=H (t•f) ⟨C,K,fun i j a b x=>by simp [P i j a b x],by simp [mul_pow,integral_const_mul,e,p.ne']⟩
  --> this : E ≤ (molecule (n + 1) up nuclei).energy (t • f)
  rw [ENe (C.of_le (by simp)) K] at this
  --> this : E ≤ EN (t • f)
  have a x:kinetic (fun _=>1) (t•f) x=t^2*kinetic (fun _=>1) f x:=by simp [kinetic,fderiv_const_smul_field,mul_pow,Finset.mul_sum,mul_div_assoc]
  --> a : ∀ (x : Fin (n + 1) → Space), kinetic (fun x => 1) (t • f) x = t ^ 2 * kinetic (fun x => 1) f x
  simpa [EN,a,mul_pow,mul_left_comm (VT _),integral_const_mul,e,div_eq_inv_mul,mul_add] using this
def bu (m:ℕ):ContDiffBump (0:Space):=⟨1/((m:ℝ)+1)/2,1/((m:ℝ)+1),by positivity,half_lt_self (by positivity)⟩
def mk (m:ℕ) (x:Cf n):=∏i,(bu m).normed volume (x i)
lemma mk0 (m) (x:Cf n):0 ≤ mk m x:=Finset.prod_nonneg fun _ _=>(bu m).nonneg_normed _
lemma mk1 (m):∫x:Cf n,mk m x=1:=by unfold _root_.mk;rw [integral_fintype_prod_volume_eq_prod];/-> ⊢ ∏ i, ∫ (x : Space), (bu m).normed volume x = 1 -/ simp [ContDiffBump.integral_normed]
lemma mks {m} {x:Cf n} (h:mk m x≠0):‖x‖ < 1/((m:ℝ)+1):=(pi_norm_lt_iff (by positivity)).2 fun i=>by
  --> ⊢ ‖x i‖ < 1 / (↑m + 1)
  have:x i∈support ((bu m).normed volume):=Finset.prod_ne_zero_iff.1 h i (by simp)
  rw [ContDiffBump.support_normed_eq] at this;/-> this : x i ∈ Metric.ball 0 (bu m).rOut -/ simpa [bu] using this
lemma mkt {m} {x:Cf n} (h:mk m x≠0):‖x‖ ≤ 1:=(mks h).le.trans (div_le_one_of_le₀ (by simp) (by positivity))
lemma mkk (m):HasCompactSupport (mk (n:=n) m):=.intro (isCompact_closedBall 0 1) fun x h=>by contrapose! h;/-> h : _root_.mk m x ≠ 0  ⊢ x ∈ Metric.closedBall 0 1 -/ simpa using mkt h
lemma mkd (m):ContDiff ℝ (⊤:ℕ∞) (mk (n:=n) m):=contDiff_prod fun i _=>(bu m).contDiff_normed.comp (by fun_prop)
instance cfneg:(volume:Measure (Cf n)).IsNegInvariant:=Measure.pi.isNegInvariant _
def mol (m:ℕ) (f:Cf n→ℝ):Cf n→ℝ:=mk m ⋆[ContinuousLinearMap.lsmul ℝ ℝ,volume] f
lemma mole (m) (f:Cf n→ℝ) (x):mol m f x=∫t,mk m t*f (x-t):=rfl
lemma mold (m) {f:Cf n→ℝ} (c:Continuous f):ContDiff ℝ (⊤:ℕ∞) (mol m f):=(mkk m).contDiff_convolution_left _ (mkd m) c.locallyIntegrable
lemma molt {f W:Cf n→ℝ} (w:LocallyIntegrable W) (c:Continuous f) (k:HasCompactSupport f):Tendsto (fun m=>∫x,W x*mol m f x^2) atTop (𝓝 (∫x,W x*f x^2)) := by
  obtain ⟨C,b⟩:=k.exists_bound_of_continuous c
  --> C : ℝ;  b : ∀ (x : Cf n), ‖f x‖ ≤ C
  obtain ⟨R,_,r⟩:=k.exists_pos_le_norm
  --> R : ℝ;  left✝ : 0 < R;  r : ∀ (x : Cf n), R ≤ ‖x‖ → f x = 0
  refine tendsto_integral_of_dominated_convergence ((Metric.closedBall 0 (R+1)).indicator fun x=>‖W x‖*C^2) (fun m=>w.aestronglyMeasurable.mul ((mold m c).continuous.pow 2).aestronglyMeasurable) (IntegrableOn.integrable_indicator ((w.integrableOn_isCompact (isCompact_closedBall _ _)).norm.mul_const _) measurableSet_closedBall) (fun m=>.of_forall fun x=>?_) (.of_forall fun x=>(Tendsto.pow ?_ 2).const_mul _)
  --> m : ℕ;  x : Cf n
  --> ⊢ ‖W x * mol m f x ^ 2‖ ≤ (Metric.closedBall 0 (R + 1)).indicator (fun x => ‖W x‖ * C ^ 2) x
  · by_cases h:‖x‖ ≤ R+1
    --> h : ‖x‖ ≤ R + 1
    · rw [indicator_of_mem (by simpa using h),norm_mul,norm_pow];gcongr
      --> ⊢ ‖mol m f x‖ ≤ C
      rw [mole];refine (norm_integral_le_of_norm_le ((integrable_of_integral_eq_one (mk1 m)).mul_const C) (.of_forall fun t=>?_)).trans (by simp [integral_mul_const,mk1])
      --> t : Cf n  ⊢ ‖_root_.mk m t * f (x - t)‖ ≤ _root_.mk m t * C
      rw [norm_mul,Real.norm_of_nonneg (mk0 _ _)];/-> ⊢ _root_.mk m t * ‖f (x - t)‖ ≤ _root_.mk m t * C -/ exact mul_le_mul_of_nonneg_left (b _) (mk0 _ _)
    --> h : ¬‖x‖ ≤ R + 1
    have this (t):mk m t*f (x-t)=0:=mul_eq_zero_of_ne_zero_imp_eq_zero fun a=>r _ (by linarith [mkt a,norm_sub_norm_le x t])
    simp [mole,this,h]
  --> x : Cf n  ⊢ Tendsto (fun n_1 => mol n_1 f x) atTop (𝓝 (f x))
  refine convolution_tendsto_right (g:=fun _=>f) (.of_forall mk0) (.of_forall mk1) ?_ (.of_forall fun _=>c.aestronglyMeasurable) ((c.tendsto x).comp tendsto_snd) tendsto_const_nhds
  --> ⊢ Tendsto (fun n_1 => support (_root_.mk n_1)) atTop (𝓝 0).smallSets
  rw [Metric.nhds_basis_ball.smallSets.tendsto_right_iff];intro e p
  --> e : ℝ;  p : 0 < e  ⊢ ∀ᶠ (x : ℕ) in atTop, support (_root_.mk x) ∈ 𝒫 Metric.ball 0 e
  filter_upwards [tendsto_one_div_add_atTop_nhds_zero_nat.eventually (gt_mem_nhds p)] with m h x a
  --> m : ℕ;  h : 1 / (↑m + 1) < e;  a : x ∈ support (_root_.mk m)  ⊢ x ∈ Metric.ball 0 e
  simpa using (mks a).trans h
lemma upC {up} {E:ℝ} (H:∀f,(molecule (n+1) up nuclei).IsState f→E ≤ (molecule (n+1) up nuclei).energy f) {f:Cf (n+1)→ℝ} (c:ContDiff ℝ 1 f) (k:HasCompactSupport f) (P:Pauli up f) (p:0 < ∫x,f x^2):E ≤ EN f/∫x,f x^2 := by
  have T {f:Cf (n+1)→ℝ} c k:=molt (f:=f) (locallyIntegrable_const 1) c k
  --> T : ∀ {f : Cf (n + 1) → ℝ}, Continuous f → HasCompactSupport f → Tendsto (fun m => ∫ (x : Cf (n + 1)), 1 * mol m f x ^ 2) atTop (𝓝 (∫ (x : Cf (n + 1)), 1 * f x ^ 2))
  simp only [one_mul] at T
  --> T : ∀ {f : Cf (n + 1) → ℝ}, Continuous f → HasCompactSupport f → Tendsto (fun m => ∫ (x : Cf (n + 1)), mol m f x ^ 2) atTop (𝓝 (∫ (x : Cf (n + 1)), f x ^ 2))
  have K m:HasCompactSupport (mol m f):=(mkk m).convolution _ k
  have A:Tendsto (fun m=>EN (mol m f)) atTop (𝓝 (EN f)) := by
    refine .add ?_ (molt VTl c.continuous k)
    --> ⊢ Tendsto (fun m => ∫ (x : Fin (n + 1) → Space), kinetic (fun x => 1) (mol m f) x) atTop (𝓝 (∫ (x : Fin (n + 1) → Space), kinetic (fun x => 1) f x))
    have d m i j:PD (mol m f) i j=mol m (PD f i j) := by
      funext x;have l:LocallyIntegrable (mk (n:=n+1) m):=(mkd m).continuous.locallyIntegrable
      --> x : Cf (n + 1)  ⊢ PD (mol m f) i j x = mol m (PD f i j) x
      rw [PD,mol,(k.hasFDerivAt_convolution_right _ l c x).fderiv,convolution_precompR_apply _ l (k.fderiv ℝ) (c.continuous_fderiv one_ne_zero)];/-> ⊢ (_root_.mk m ⋆[ContinuousLinearMap.lsmul ℝ ℝ, volume] fun a => (fderiv ℝ f a) (Pi.single i (ee j))) x = mol m (PD f i j) x -/ rfl
    simp only [(kini c k).2,fun m=>(kini ((mold m c.continuous).of_le (by simp)) (K m)).2,d,integral_div]
    --> ⊢ Tendsto (fun m => ∑ x, ∑ x_1, (∫ (a : Cf (n + 1)), mol m (PD f x x_1) a ^ 2) / 2) atTop (𝓝 (∑ x, ∑ x_1, (∫ (a : Cf (n + 1)), PD f x x_1 a ^ 2) / 2))
    exact tendsto_finset_sum _ fun i _=>tendsto_finset_sum _ fun j _=>(T ((c.continuous_fderiv one_ne_zero).clm_apply continuous_const) (k.fderiv_apply ℝ _)).div_const 2
  refine ge_of_tendsto (A.div (T c.continuous k) p.ne') (((T c.continuous k).eventually (lt_mem_nhds p)).mono fun m q=>upS H (mold m c.continuous) (K m) (fun i j a b x=>?_) q)
  --> m : ℕ;  q : 0 < ∫ (x : Cf (n + 1)), mol m f x ^ 2;  i j : Fin (n + 1);  a : i ≠ j
  --> b : ↑i < up ↔ ↑j < up;  x : Fin (n + 1) → Space  ⊢ mol m f (x ∘ ⇑(Equiv.swap i j)) = -mol m f x
  rw [mole,mole,←integral_neg,←(volume_measurePreserving_piCongrLeft (fun _=>Space) (Equiv.swap i j)).symm.integral_comp']
  --> ⊢ ∫ (x_1 : Fin (n + 1) → Space), _root_.mk m ((MeasurableEquiv.piCongrLeft (fun x => Space) (Equiv.swap i j)).symm x_1) * f (x ∘ ⇑(Equiv.swap i j) - (MeasurableEquiv.piCongrLeft (fun x => Space) (Equiv.swap i j)).symm x_1) = ∫ (a : Cf (n + 1)), -(_root_.mk m a * f (x - a))
  congr 1;ext t
  --> t : Fin (n + 1) → Space
  --> ⊢ _root_.mk m (… t) * f (x ∘ ⇑(Equiv.swap i j) - … t) = -(_root_.mk m t * f (x - t))
  change mk m (t∘Equiv.swap i j)*f ((x-t)∘Equiv.swap i j)=_
  --> ⊢ _root_.mk m (t ∘ ⇑(Equiv.swap i j)) * f ((x - t) ∘ ⇑(Equiv.swap i j)) = -(_root_.mk m t * f (x - t))
  rw [P i j a b,mul_neg];congr 2;/-> ⊢ _root_.mk m (t ∘ ⇑(Equiv.swap i j)) = _root_.mk m t -/ exact Equiv.prod_comp (Equiv.swap i j) fun i=>(bu m).normed volume (t i)
lemma fub1 (i:Fin n) (W:Space→ℝ) (f:Fin n→Space→ℝ):∫x:Cf n,W (x i)*∏k,f k (x k)=∏k,if k=i then ∫y,W y*f i y else ∫y,f k y := by
  have:=integral_fintype_prod_volume_eq_prod (fun k (y:Space)=>(if k=i then W y else 1)*f k y)
  --> this : ∫ (x : Fin n → Space), ∏ i_1, (if i_1 = i then W (x i_1) else 1) * f i_1 (x i_1) = ∏ i_1, ∫ (x : Space), (if i_1 = i then W x else 1) * f i_1 x
  simp only [Finset.prod_mul_distrib,Finset.prod_ite_eq',Finset.mem_univ,if_true] at this
  --> this : ∫ (x : Fin n → Space), W (x i) * ∏ x_1, f x_1 (x x_1) = …
  rw [this];congr 1;ext k;/-> k : Fin n  ⊢ ∫ (x : Space), (if k = i then W x else 1) * f k x = … -/ split_ifs with h <;> simp [h]
def CC (f g:Space→ℝ):=∫x,(∫y,‖x-y‖⁻¹*f y)*g x
lemma fub2 {i j:Fin (n+1)} (N:j≠i) (f:Fin (n+1)→Space→ℝ) (h:Integrable fun x:Cf (n+1)=>‖x i-x j‖⁻¹*∏k,f k (x k)):∫x:Cf (n+1),‖x i-x j‖⁻¹*∏k,f k (x k)=CC (f i) (f j)*∏k,if k=i∨k=j then 1 else ∫y,f k y := by
  obtain ⟨j,rfl⟩:=Fin.exists_succAbove_eq N
  --> j : Fin n;  N : i.succAbove j ≠ i
  --> h : Integrable (fun x => ‖x i - x (i.succAbove j)‖⁻¹ * ∏ k, f k (x k)) volume
  --> ⊢ ∫ (x : Cf (n + 1)), ‖x i - x (i.succAbove j)‖⁻¹ * ∏ k, f k (x k) = CC (f i) (f (i.succAbove j)) * ∏ k, if k = i ∨ k = i.succAbove j then 1 else ∫ (y : Space), f k y
  rw [(sli i h).2];simp only [Fin.prod_univ_succAbove _ i,ins1,ins2,←mul_assoc,integral_mul_const]
  --> ⊢ ∫ (z : Cf n), (∫ (a : Space), ‖a - z j‖⁻¹ * f i a) * ∏ x, f (i.succAbove x) (z x) = (CC (f i) (f (i.succAbove j)) * if True ∨ i = i.succAbove j then 1 else ∫ (y : Space), f i y) * ∏ i_1, if i.succAbove i_1 = i ∨ i.succAbove i_1 = i.succAbove j then 1 else ∫ (y : Space), f (i.succAbove i_1) y
  conv_lhs => enter [2,z,1,2,y];rw [norm_sub_rev]
  --> ⊢ ∫ (z : Cf n), (∫ (y : Space), ‖z j - y‖⁻¹ * f i y) * ∏ x, f (i.succAbove x) (z x) = …
  rw [fub1 j (fun x=>∫y,‖x-y‖⁻¹*f i y) (fun k=>f (i.succAbove k))]
  --> ⊢ (∏ k, if k = j then ∫ (y : Space), (∫ (y_1 : Space), ‖y - y_1‖⁻¹ * f i y_1) * f (i.succAbove j) y else ∫ (y : Space), f (i.succAbove k) y) = …
  simp [Finset.prod_ite,Finset.filter_eq',CC]
def SG (n up:ℕ):Subgroup (Equiv.Perm (Fin n)) where
  carrier:={s|∀i,(s i).1 < up↔i.1 < up}
  one_mem':=fun _=>Iff.rfl
  mul_mem':=fun a b i=>(a _).trans (b i)
  inv_mem':=fun {s} a i=>by simpa using (a (s⁻¹ i)).symm
instance (n up):Fintype (SG n up):=Fintype.ofFinite _
variable {up:ℕ}
def sg (s:SG n up):ℝ:=((Equiv.Perm.sign s.1:ℤˣ):ℤ)
lemma sg2 (s:SG n up):sg s*sg s=1:=by unfold sg;/-> ⊢ ↑↑(Equiv.Perm.sign ↑s) * ↑↑(Equiv.Perm.sign ↑s) = 1 -/ rcases Int.units_eq_one_or (Equiv.Perm.sign s.1) with h|h <;> simp [h]
def sw {i j:Fin n} (h:i.1 < up↔j.1 < up):SG n up:=⟨Equiv.swap i j,fun k=>by rw [Equiv.swap_apply_def];/-> ⊢ ↑(if k = i then j else if k = j then i else k) < up ↔ ↑k < up -/ grind⟩
lemma sgw {i j:Fin n} (h:i.1 < up↔j.1 < up) (N:i≠j) (s):sg (s*sw h)= -sg s:=by simp [sg,sw,N]
def SL (up:ℕ) (f:Fin n→Fin n→Space→ℝ) (x:Cf n):=∑s:SG n up,sg s*∏k,f k (s.1 k) (x k)
def Ck (f:Space→ℝ):=Continuous f ∧ HasCompactSupport f
lemma Ck.mul {f g} (a:Ck f) (b:Ck g):Ck fun x=>f x*g x:=⟨a.1.mul b.1,a.2.mul_right⟩
lemma csp {f:Fin n→Space→ℝ} (h:∀k,Ck (f k)):HasCompactSupport fun x:Cf n=>∏k,f k (x k):=.intro (isCompact_univ_pi fun k=>(h k).2) fun x m=>by
  --> ⊢ ∏ k, f k (x k) = 0
  contrapose! m;/-> m : ∏ k, f k (x k) ≠ 0  ⊢ x ∈ univ.pi fun k => tsupport (f k) -/ exact fun k _=>subset_tsupport _ (Finset.prod_ne_zero_iff.1 m k (by simp))
lemma css {X I:Type*} [TopologicalSpace X] (s:Finset I) {f:I→X→ℝ} (h:∀i,HasCompactSupport (f i)):HasCompactSupport fun x=>∑i∈s,f i x := by
  rw [←Finset.sum_fn];exact Finset.sum_induction _ _ (fun _ _=>HasCompactSupport.add) .zero fun i _=>h i
lemma pint {f:Fin n→Space→ℝ} (h:∀k,Ck (f k)) {W:Cf n→ℝ} (w:LocallyIntegrable W):Integrable fun x=>W x*∏k,f k (x k):=wi w (continuous_finset_prod _ fun k _=>(h k).1.comp (continuous_apply k)) (csp h)
lemma SLx {f:Fin n→Fin n→Space→ℝ} (h:∀k a,Ck (f k a)) {W:Cf n→ℝ} (w:LocallyIntegrable W):∫x,W x*SL up f x^2=∑s:SG n up,∑t:SG n up,sg s*sg t*∫x,W x*∏k,(f k (s.1 k) (x k)*f k (t.1 k) (x k)) := by
  have a (s t:SG n up):=(pint (fun k=>(h k (s.1 k)).mul (h k (t.1 k))) w).const_mul (sg s*sg t)
  --> a : ∀ (s t : ↥(SG n up)), Integrable (fun x => sg s * sg t * (W x * ∏ k, f k (↑s k) (x k) * f k (↑t k) (x k))) volume
  simp only [←integral_const_mul];rw [←Fintype.sum_prod_type',←integral_finset_sum _ fun (p:SG n up×SG n up) _=>a p.1 p.2]
  --> ⊢ ∫ (x : Cf n), W x * SL up f x ^ 2 = ∫ (a : Cf n), ∑ i, sg i.1 * sg i.2 * (W a * ∏ k, f k (↑i.1 k) (a k) * f k (↑i.2 k) (a k))
  congr 1;ext x;rw [SL,sq,Finset.sum_mul_sum];simp only [Fintype.sum_prod_type,Finset.mul_sum,Finset.prod_mul_distrib]
  --> x : Cf n
  --> ⊢ ∑ x_1, ∑ i, W x * ((sg x_1 * ∏ k, f k (↑x_1 k) (x k)) * (sg i * ∏ k, f k (↑i k) (x k))) = ∑ x_1, ∑ x_2, sg x_1 * sg x_2 * (W x * ((∏ x_3, f x_3 (↑x_1 x_3) (x x_3)) * ∏ x_3, f x_3 (↑x_2 x_3) (x x_3)))
  congr 1;ext s;congr 1;ext t;/-> s t : ↥(SG n up)  ⊢ W x * ((sg s * ∏ k, f k (↑s k) (x k)) * (sg t * ∏ k, f k (↑t k) (x k))) = sg s * sg t * (W x * ((∏ x_1, f x_1 (↑s x_1) (x x_1)) * ∏ x_1, f x_1 (↑t x_1) (x x_1))) -/ ring
def ON (up) (φ:Fin n→Space→ℝ):=∀a b,(a.1 < up↔b.1 < up)→∫y,φ a y*φ b y=if a=b then 1 else 0
lemma ON.e {φ:Fin n→Space→ℝ} (o:ON up φ) (s t:SG n up) (k):∫y,φ (s.1 k) y*φ (t.1 k) y=if s.1 k=t.1 k then 1 else 0:=o _ _ ((s.2 k).trans (t.2 k).symm)
lemma per2 (s t:Equiv.Perm (Fin n)) (i j) (h:∀k,k≠i→k≠j→s k=t k):t=s∨t=s*Equiv.swap i j := by
  obtain ⟨a,A⟩:=s.surjective (t i);obtain ⟨b,B⟩:=s.surjective (t j)
  have T:=t.injective
  have u:a=i∨a=j:=by have:=h a;have:=@T a i;grind
  have v:b=i∨b=j:=by have:=h b;have:=@T b j;grind
  have:=@T i j
  rcases u with u|u
  · left;refine Equiv.ext fun k=>?_;have:=h k;grind
  right;refine Equiv.ext fun k=>?_;have:=h k;simp only [Equiv.Perm.mul_apply,Equiv.swap_apply_def];grind
lemma SL1 {φ g:Fin (n+1)→Space→ℝ} (o:ON up φ) (h:∀a,Ck (φ a)) (G:∀a,Ck (g a)) {W:Space→ℝ} (w:LocallyIntegrable W) (i):∫x,W (x i)*SL up (fun k=>if k=i then g else φ) x^2=∑s:SG (n+1) up,∫y,W y*g (s.1 i) y^2 := by
  rw [SLx (by intro k a;split_ifs;exacts [G a,h a]) (li1 w i)];congr 1;ext s
  --> s : ↥(SG (n + 1) up)
  --> ⊢ ∑ t, sg s * sg t * ∫ (x : Cf (n + 1)), W (x i) * ∏ k, (if k = i then g else φ) (↑s k) (x k) * (if k = i then g else φ) (↑t k) (x k) = ∫ (y : Space), W y * g (↑s i) y ^ 2
  have e (t:SG (n+1) up):=fub1 i W fun k y=>(if k=i then g else φ) (s.1 k) y*(if k=i then g else φ) (t.1 k) y
  --> e : ∀ (t : ↥(SG (n + 1) up)), ∫ (x : Cf (n + 1)), W (x i) * ∏ k, (if k = i then g else φ) (↑s k) (x k) * (if k = i then g else φ) (↑t k) (x k) = ∏ k, if k = i then ∫ (y : Space), W y * ((if i = i then g else φ) (↑s i) y * (if i = i then g else φ) (↑t i) y) else ∫ (y : Space), (if k = i then g else φ) (↑s k) y * (if k = i then g else φ) (↑t k) y
  simp only [e];rw [Fintype.sum_eq_single s,sg2,Fintype.prod_eq_single i]
  --> ⊢ (1 * if i = i then ∫ (y : Space), W y * ((if True then g else φ) (↑s i) y * (if True then g else φ) (↑s i) y) else ∫ (y : Space), (if i = i then g else φ) (↑s i) y * (if i = i then g else φ) (↑s i) y) = ∫ (y : Space), W y * g (↑s i) y ^ 2
  · simp [sq]
  --> ⊢ ∀ (x : Fin (n + 1)), x ≠ i → (if x = i then ∫ (y : Space), W y * ((if True then g else φ) (↑s i) y * (if True then g else φ) (↑s i) y) else ∫ (y : Space), (if x = i then g else φ) (↑s x) y * (if x = i then g else φ) (↑s x) y) = 1
  · intro k N;/-> k : Fin (n + 1);  N : k ≠ i  ⊢ (if k = i then … else ∫ (y : Space), (if k = i then g else φ) (↑s k) y * (if k = i then g else φ) (↑s k) y) = 1 -/ simp [N,o.e]
  --> ⊢ ∀ (x : ↥(SG (n + 1) up)), x ≠ s → (sg s * sg x * ∏ x_1, if x_1 = i then ∫ (y : Space), W y * ((if True then g else φ) (↑s i) y * (if True then g else φ) (↑x i) y) else ∫ (y : Space), (if x_1 = i then g else φ) (↑s x_1) y * (if x_1 = i then g else φ) (↑x x_1) y) = 0
  intro t N
  --> t : ↥(SG (n + 1) up);  N : t ≠ s
  --> ⊢ (sg s * sg t * ∏ x, if x = i then ∫ (y : Space), W y * ((if True then g else φ) (↑s i) y * (if True then g else φ) (↑t i) y) else ∫ (y : Space), (if x = i then g else φ) (↑s x) y * (if x = i then g else φ) (↑t x) y) = 0
  obtain ⟨k,a,b⟩:∃k,k≠i∧s.1 k≠t.1 k := by
    contrapose! N;/-> N : ∀ (k : Fin (n + 1)), k ≠ i → ↑s k = ↑t k  ⊢ t = s -/ simpa [←Equiv.Perm.one_def] using per2 s.1 t.1 i i fun k a _=>N k a
  rw [Finset.prod_eq_zero (Finset.mem_univ k) (by simp [a,o.e,b]),mul_zero]
def JK (up) (φ:Fin n→Space→ℝ) (a b:Fin n):=CC (fun y=>φ a y*φ a y) (fun y=>φ b y*φ b y)-if (a.1 < up↔b.1 < up) then CC (fun y=>φ a y*φ b y) (fun y=>φ a y*φ b y) else 0
lemma SL2 {φ:Fin (n+1)→Space→ℝ} (o:ON up φ) (h:∀a,Ck (φ a)) (i j):∫x,‖x i-x j‖⁻¹*SL up (fun _=>φ) x^2=∑s:SG (n+1) up,JK up φ (s.1 i) (s.1 j) := by
  by_cases N:j=i
  --> N : j = i
  · simp [N,JK]
  --> N : ¬j = i
  rw [SLx (fun _=>h) (li2 i j)];congr 1;ext s
  --> s : ↥(SG (n + 1) up)
  --> ⊢ ∑ t, sg s * sg t * ∫ (x : Cf (n + 1)), ‖x i - x j‖⁻¹ * ∏ k, φ (↑s k) (x k) * φ (↑t k) (x k) = JK up φ (↑s i) (↑s j)
  have e (t:SG (n+1) up):=fub2 N (fun k y=>φ (s.1 k) y*φ (t.1 k) y) (pint (fun k=>(h _).mul (h _)) (li2 i j))
  --> e : ∀ (t : ↥(SG (n + 1) up)), ∫ (x : Cf (n + 1)), ‖x i - x j‖⁻¹ * ∏ k, φ (↑s k) (x k) * φ (↑t k) (x k) = (CC (fun y => φ (↑s i) y * φ (↑t i) y) fun y => φ (↑s j) y * φ (↑t j) y) * ∏ k, if k = i ∨ k = j then 1 else ∫ (y : Space), φ (↑s k) y * φ (↑t k) y
  have p (t:SG (n+1) up):(∏k,if k=i∨k=j then 1 else ∫y,φ (s.1 k) y*φ (t.1 k) y)=if t=s∨t.1=s.1*Equiv.swap i j then 1 else 0 := by
    simp only [o.e];split_ifs with a
    --> a : t = s ∨ ↑t = ↑s * Equiv.swap i j
    --> ⊢ (∏ x, if x = i ∨ x = j then 1 else if ↑s x = ↑t x then 1 else 0) = 1
    · refine Finset.prod_eq_one fun k _=>?_
      --> k : Fin (n + 1);  x✝ : k ∈ Finset.univ
      --> ⊢ (if k = i ∨ k = j then 1 else if ↑s k = ↑t k then 1 else 0) = 1
      rcases a with a|a <;> simp +contextual [a,Equiv.swap_apply_def]
    --> a : ¬(t = s ∨ ↑t = ↑s * Equiv.swap i j)
    --> ⊢ (∏ x, if x = i ∨ x = j then 1 else if ↑s x = ↑t x then 1 else 0) = 0
    have:=mt (per2 s.1 t.1 i j) (by simpa using a);push Not at this
    --> this : ∃ k, k ≠ i ∧ k ≠ j ∧ ↑s k ≠ ↑t k
    obtain ⟨k,a,b,c⟩:=this
    --> k : Fin (n + 1);  a : k ≠ i;  b : k ≠ j;  c : ↑s k ≠ ↑t k
    exact Finset.prod_eq_zero (Finset.mem_univ k) (by simp [a,b,c])
  simp only [e,p,JK,s.2 i,s.2 j]
  --> ⊢ ∑ x, sg s * sg x * ((CC (fun y => φ (↑s i) y * φ (↑x i) y) fun y => φ (↑s j) y * φ (↑x j) y) * if x = s ∨ ↑x = ↑s * Equiv.swap i j then 1 else 0) = (CC (fun y => φ (↑s i) y * φ (↑s i) y) fun y => φ (↑s j) y * φ (↑s j) y) - if ↑i < up ↔ ↑j < up then CC (fun y => φ (↑s i) y * φ (↑s j) y) fun y => φ (↑s i) y * φ (↑s j) y else 0
  by_cases S:i.1 < up↔j.1 < up
  --> S : ↑i < up ↔ ↑j < up
  · rw [Fintype.sum_eq_add s (s*sw S) (by simp [sw,Subtype.ext_iff,Ne.symm N]) (fun t a=>by rw [if_neg (not_or.2 ⟨a.1,fun (b:t.1=s.1*Equiv.swap i j)=>a.2 (Subtype.ext b)⟩)];simp),sgw S (Ne.symm N)]
    --> ⊢ sg s * sg s * (… * if s = s ∨ ↑s = ↑s * Equiv.swap i j then 1 else 0) + sg s * -sg s * ((CC (fun y => φ (↑s i) y * φ (↑(s * sw S) i) y) fun y => φ (↑s j) y * φ (↑(s * sw S) j) y) * if s * sw S = s ∨ ↑(s * sw S) = ↑s * Equiv.swap i j then 1 else 0) = (CC (fun y => φ (↑s i) y * φ (↑s i) y) fun y => φ (↑s j) y * φ (↑s j) y) - …
    simp [sg2,S,sw,mul_comm (φ (s.1 j) _) (φ (s.1 i) _),sub_eq_add_neg]
  --> S : ¬(↑i < up ↔ ↑j < up)
  rw [Fintype.sum_eq_single s fun t a=>by rw [if_neg (not_or.2 ⟨a,fun b=>S (by have:=t.2 i;simpa [b,s.2 j] using this.symm)⟩)];/-> t : ↥(SG (n + 1) up);  a : t ≠ s  ⊢ sg s * sg t * ((CC (fun y => φ (↑s i) y * φ (↑t i) y) fun y => φ (↑s j) y * φ (↑t j) y) * 0) = 0 -/ simp]
  --> ⊢ sg s * sg s * (… * if s = s ∨ ↑s = ↑s * Equiv.swap i j then 1 else 0) = (CC (fun y => φ (↑s i) y * φ (↑s i) y) fun y => φ (↑s j) y * φ (↑s j) y) - …
  simp [sg2,S]
lemma slater {E:ℝ} (H:∀f,(molecule (n+1) up nuclei).IsState f→E ≤ (molecule (n+1) up nuclei).energy f) {φ:Fin (n+1)→Space→ℝ} (o:ON up φ) (d:∀a,ContDiff ℝ 1 (φ a)) (h:∀a,Ck (φ a)):E ≤ (∑a,∑k,∫y,pd k (φ a) y^2)/2-(∑a,∫y,VN y*φ a y^2)+(∑a,∑b,JK up φ a b)/2+NR := by
  let f:=SL up fun _=>φ
  have c:ContDiff ℝ 1 f:=by unfold f SL;/-> ⊢ ContDiff ℝ 1 fun x => ∑ s, sg s * ∏ k, (fun x => φ) k (↑s k) (x k) -/ fun_prop
  have k:HasCompactSupport f:=css _ fun s=>(csp fun k=>h _).mul_left
  have P:Pauli up f:=fun i j N S x=>by
    --> i j : Fin (n + 1);  N : i ≠ j;  S : ↑i < up ↔ ↑j < up;  x : Fin (n + 1) → Space
    --> ⊢ f (x ∘ ⇑(Equiv.swap i j)) = -f x
    unfold f SL;rw [←Equiv.sum_comp (Equiv.mulRight (sw S)),←Finset.sum_neg_distrib];congr 1;ext s
    --> s : ↥(SG (n + 1) up)
    --> ⊢ sg ((Equiv.mulRight (sw S)) s) * ∏ k, (fun x => φ) k (↑((Equiv.mulRight (sw S)) s) k) ((x ∘ ⇑(Equiv.swap i j)) k) = -(sg s * ∏ k, (fun x => φ) k (↑s k) (x k))
    simp only [Equiv.coe_mulRight,sgw S N,neg_mul];congr 2
    --> ⊢ ∏ k, φ (↑(s * sw S) k) ((x ∘ ⇑(Equiv.swap i j)) k) = ∏ x_1, φ (↑s x_1) (x x_1)
    exact Equiv.prod_comp (Equiv.swap i j) fun k=>φ (s.1 k) (x k)
  let G:ℝ:=Fintype.card (SG (n+1) up)
  have gp:0 < G:=Nat.cast_pos.2 Fintype.card_pos
  have A {W} w i:=SL1 (W:=W) o h h w i
  --> A : ∀ {W : Space → ℝ}, LocallyIntegrable W volume → ∀ (i : Fin (n + 1)), ∫ (x : Cf (n + 1)), W (x i) * SL up (fun k => if k = i then φ else φ) x ^ 2 = ∑ s, ∫ (y : Space), W y * φ (↑s i) y ^ 2
  simp only [ite_self] at A
  --> A : ∀ {W : Space → ℝ}, LocallyIntegrable W volume → ∀ (i : Fin (n + 1)), ∫ (x : Cf (n + 1)), W (x i) * SL up (fun k => φ) x ^ 2 = …
  have N:∫x,f x^2=G:=by simpa [sq,o.e] using A (locallyIntegrable_const 1) 0
  have S (v:Fin (n+1)→ℝ):∑i,∑s:SG (n+1) up,v (s.1 i)=G*∑a,v a:=by rw [Finset.sum_comm];/-> ⊢ ∑ y, ∑ x, v (↑y x) = G * ∑ a, v a -/ simp [Equiv.sum_comp,G]
  have T:∫x,kinetic (fun _=>1) f x=(G*∑a,∑k,∫y,pd k (φ a) y^2)/2 := by
    have e i j x:PD f i j x=SL up (fun k=>if k=i then fun a=>pd j (φ a) else φ) x := by
      have:=PDu c i j x (x i);rw [update_eq_self] at this
      --> this : pd j (fun y => f (update x i y)) (x i) = PD f i j x
      rw [←this];simp only [f,SL,Fin.prod_univ_succAbove _ i,update_self,update_of_ne (Fin.succAbove_ne _ _),Fin.succAbove_ne,if_true,if_false,pd]
      --> ⊢ (fderiv ℝ (fun y => ∑ x_1, sg x_1 * (φ (↑x_1 i) y * ∏ x_2, φ (↑x_1 (i.succAbove x_2)) (x (i.succAbove x_2)))) (x i)) (ee j) = ∑ x_1, sg x_1 * ((fderiv ℝ (φ (↑x_1 i)) (x i)) (ee j) * ∏ x_2, φ (↑x_1 (i.succAbove x_2)) (x (i.succAbove x_2)))
      rw [(HasFDerivAt.fun_sum fun (s:SG (n+1) up) _=>((((d (s.1 i)).differentiable one_ne_zero _).hasFDerivAt).mul_const _).const_mul (sg s)).fderiv];/-> ⊢ (∑ i_1, sg i_1 • (∏ x_1, φ (↑i_1 (i.succAbove x_1)) (x (i.succAbove x_1))) • fderiv ℝ (φ (↑i_1 i)) (x i)) (ee j) = … -/ simp [mul_comm]
    have b i j:=SL1 (g:=fun a=>pd j (φ a)) o h (fun a=>⟨pdc (d a) j,(h a).2.fderiv_apply ℝ _⟩) (locallyIntegrable_const 1) i
    --> b : ∀ (i : Fin (n + 1)) (j : Fin 3), ∫ (x : Cf (n + 1)), 1 * SL up (fun k => if k = i then fun a => pd j (φ a) else φ) x ^ 2 = ∑ s, ∫ (y : Space), 1 * pd j (φ (↑s i)) y ^ 2
    simp only [one_mul] at b
    --> b : ∀ (i : Fin (n + 1)) (j : Fin 3), ∫ (x : Cf (n + 1)), … = ∑ x, ∫ (y : Space), pd j (φ (↑x i)) y ^ 2
    rw [(kini c k).2,←S];simp only [integral_div,e,b,←Finset.sum_div];congr 2;ext i;/-> i : Fin (n + 1)  ⊢ ∑ i_1, ∑ x, ∫ (y : Space), pd i_1 (φ (↑x i)) y ^ 2 = ∑ s, ∑ k, ∫ (y : Space), pd k (φ (↑s i)) y ^ 2 -/ exact Finset.sum_comm
  --> T : ∫ (x : Fin (n + 1) → Space), kinetic (fun x => 1) f x = (G * ∑ a, ∑ k, ∫ (y : Space), pd k (φ a) y ^ 2) / 2
  have I {W} (w:LocallyIntegrable W):Integrable fun x=>W x*f x^2:=wi w (c.continuous.pow 2) (csq k)
  have V:∫x,(∑i,VN (x i))*f x^2=G*∑a,∫y,VN y*φ a y^2 := by
    simp only [Finset.sum_mul];rw [integral_finset_sum _ fun i _=>I (li1 VNl i),←S];/-> ⊢ ∑ i, ∫ (a : Cf (n + 1)), VN (a i) * f a ^ 2 = ∑ i, ∑ s, ∫ (y : Space), VN y * φ (↑s i) y ^ 2 -/ simp only [f,A VNl]
  have U:∫x,(∑i,∑j,‖x i-x j‖⁻¹)*f x^2=G*∑a,∑b,JK up φ a b := by
    simp only [←Fintype.sum_prod_type',Finset.sum_mul];rw [integral_finset_sum _ fun i _=>I (li2 _ _)]
    --> ⊢ ∑ i, ∫ (a : Cf (n + 1)), ‖a i.1 - a i.2‖⁻¹ * f a ^ 2 = G * ∑ x, JK up φ x.1 x.2
    simp only [f,SL2 o h];rw [Finset.sum_comm]
    --> ⊢ ∑ y, ∑ x, JK up φ (↑y x.1) (↑y x.2) = G * ∑ x, JK up φ x.1 x.2
    exact (Finset.sum_congr rfl fun (s:SG (n+1) up) _=>Equiv.sum_comp (s.1.prodCongr s.1) fun p=>JK up φ p.1 p.2).trans (by simp [G])
  have B:=upC H c k P (N ▸ gp)
  --> B : E ≤ EN f / ∫ (x : Cf (n + 1)), f x ^ 2
  have i1:=(I VEl).div_const 2
  --> i1 : Integrable (fun x => (∑ i, ∑ j, ‖x i - x j‖⁻¹) * f x ^ 2 / 2) volume
  have i2:=I (locallyIntegrable_finset_sum Finset.univ fun i _=>li1 VNl i)
  --> i2 : Integrable (fun x => (∑ i, VN (x i)) * f x ^ 2) volume
  simp only [EN,VT,add_mul,sub_mul,div_mul_eq_mul_div] at B
  --> B : E ≤ ((∫ (x : Fin (n + 1) → Space), kinetic (fun x => 1) f x) + ∫ (x : Cf (n + 1)), (∑ i, ∑ j, ‖x i - x j‖⁻¹) * f x ^ 2 / 2 - (∑ i, VN (x i)) * f x ^ 2 + NR * f x ^ 2) / ∫ (x : Cf (n + 1)), f x ^ 2
  rw [integral_add (by exact i1.sub i2) (I (locallyIntegrable_const _)),integral_sub i1 i2,integral_div,integral_const_mul,N,T,U,V] at B
  --> B : E ≤ ((G * ∑ a, ∑ k, ∫ (y : Space), pd k (φ a) y ^ 2) / 2 + (((G * ∑ a, ∑ b, JK up φ a b) / 2 - G * ∑ a, ∫ (y : Space), VN y * φ a y ^ 2) + NR * G)) / G
  exact B.trans_eq (by field_simp;/-> ⊢ (∑ x, ∑ x_1, ∫ (y : Space), pd x_1 (φ x) y ^ 2) + ((∑ a, ∑ b, JK up φ a b - 2 * ∑ x, ∫ (y : Space), VN y * φ x y ^ 2) + 2 * NR) = ((∑ x, ∑ x_1, ∫ (y : Space), pd x_1 (φ x) y ^ 2) - 2 * ∑ x, ∫ (y : Space), VN y * φ x y ^ 2) + ∑ a, ∑ b, JK up φ a b + 2 * NR -/ ring)
end
section
open Numerics
def po (n:ℕ) (c:ℕ→ℝ) (r:ℝ):=∑i∈Finset.range n,c i*r^i
@[fun_prop] lemma poc (n c):Continuous (po n c):=by unfold po;fun_prop
def ra (n c) (x:Space):=po n c (min ‖x‖ (7/2))
@[fun_prop] lemma rac (n c):Continuous (ra n c):=by unfold ra;/-> ⊢ Continuous fun x => po n c (min ‖x‖ (7 / 2)) -/ fun_prop
lemma raz {n c x} (h:po n c (7/2)=0) (k:7/2 < ‖x‖):ra n c x=0:=by rwa [ra,min_eq_right k.le]
lemma rae {r:ℝ} {w} (p:0 < r) (q:r < 7/2) (m:‖w‖=1) (n c):ra n c (r•w)=po n c r:=by rw [ra,nsm p.le m,min_eq_left q.le]
def Good (c:ℕ→ℝ):=c 1=0 ∧ po 104 c (7/2)=0 ∧ ∑i∈Finset.range 104,c i*(i*(7/2)^(i-1))=0
def qo (c:ℕ→ℝ) (r:ℝ):=∑i∈Finset.range 104,c i*(i*r^(i-2))
lemma qoe {c} (h:Good c) (r):r*qo c r=∑i∈Finset.range 104,c i*(i*r^(i-1)) ∧ r^2*qo c r=po 104 (fun i=>c i*i) r := by
  simp only [qo,po,Finset.mul_sum];/-> ⊢ ∑ i ∈ Finset.range 104, r * (c i * (↑i * r ^ (i - 2))) = … ∧ ∑ i ∈ Finset.range 104, r ^ 2 * (c i * (↑i * r ^ (i - 2))) = ∑ x ∈ Finset.range 104, c x * ↑x * r ^ x -/ constructor <;> refine Finset.sum_congr rfl fun i _=>?_ <;> rcases i with _|_|i <;> simp [h.1] <;> ring
lemma rad {c} (h:Good c) (x):HasFDerivAt (ra 104 c) (qo c (min ‖x‖ (7/2))•innerSL ℝ x) x := by
  have d r:HasDerivAt (po 104 c) (r*qo c r) r:=by rw [(qoe h r).1];/-> ⊢ HasDerivAt (po 104 c) (∑ i ∈ Finset.range 104, c i * (↑i * r ^ (i - 1))) r -/ exact .fun_sum fun i _=>(hasDerivAt_pow i r).const_mul _
  have e:=hasDerivAt_of_hasDerivAt_of_ne' (x:=7/2) (f:=fun r=>po 104 c (min r (7/2))) (g:=fun r=>min r (7/2)*qo c (min r (7/2))) (fun r k=>by
    --> r : ℝ;  k : r ≠ 7 / 2
    --> ⊢ HasDerivAt (fun r => po 104 c (min r (7 / 2))) (min r (7 / 2) * qo c (min r (7 / 2))) r
    rcases k.lt_or_gt with k|k
    --> k : r < 7 / 2
    · rw [min_eq_left k.le];/-> ⊢ HasDerivAt (fun r => po 104 c (min r (7 / 2))) (r * qo c r) r -/ exact (d r).congr_of_eventuallyEq ((eventually_le_nhds k).mono fun t m=>by simp only [min_eq_left m])
    --> k : 7 / 2 < r
    rw [min_eq_right k.le,(qoe h _).1,h.2.2];exact (hasDerivAt_const r (0:ℝ)).congr_of_eventuallyEq ((eventually_ge_nhds k).mono fun t m=>by simp only [min_eq_right m,h.2.1])) (by fun_prop) (by unfold qo;/-> ⊢ ContinuousAt (fun r => min r (7 / 2) * ∑ i ∈ Finset.range 104, c i * (↑i * min r (7 / 2) ^ (i - 2))) (7 / 2) -/ exact Continuous.continuousAt (by fun_prop))
  --> e : ∀ (y : ℝ), HasDerivAt (fun r => po 104 c (min r (7 / 2))) (min y (7 / 2) * qo c (min y (7 / 2))) y
  by_cases z:x=0
  --> z : x = 0
  · subst z
    --> ⊢ HasFDerivAt (ra 104 c) (qo c (min ‖0‖ (7 / 2)) • (innerSL ℝ) 0) 0
    have a:=(e 0).isLittleO.comp_tendsto (tendsto_norm_zero (E:=Space))
    --> a : ((fun x' => po 104 c (min x' (7 / 2)) - po 104 c (min 0 (7 / 2)) - (x' - 0) • (min 0 (7 / 2) * qo c (min 0 (7 / 2)))) ∘ fun a => ‖a‖) =o[𝓝 0] ((fun x' => x' - 0) ∘ fun a => ‖a‖)
    apply HasFDerivAt.of_isLittleO;apply Asymptotics.IsLittleO.of_norm_right
    --> ⊢ (fun x' => ra 104 c x' - ra 104 c 0 - … (x' - 0)) =o[𝓝 0] fun x => ‖x - 0‖
    simpa [ra,Function.comp_def,show (0:ℝ) ≤ 7/2 by norm_num] using a
  --> z : ¬x = 0
  have p:=norm_pos_iff.2 z
  --> p : 0 < ‖x‖
  have a:=(hasStrictFDerivAt_norm_sq x).hasFDerivAt.sqrt (by positivity)
  --> a : HasFDerivAt (fun y => √(‖y‖ ^ 2)) ((1 / (2 * √(‖x‖ ^ 2))) • 2 • (innerSL ℝ) x) x
  simp only [Real.sqrt_sq (norm_nonneg _)] at a
  --> a : HasFDerivAt (fun y => ‖y‖) ((1 / (2 * ‖x‖)) • 2 • (innerSL ℝ) x) x
  refine ((e ‖x‖).comp_hasFDerivAt x a).congr_fderiv ?_
  --> ⊢ (min ‖x‖ (7 / 2) * qo c (min ‖x‖ (7 / 2))) • (1 / (2 * ‖x‖)) • 2 • (innerSL ℝ) x = qo c (min ‖x‖ (7 / 2)) • (innerSL ℝ) x
  ext v;rcases le_total ‖x‖ (7/2) with k|k
  --> v : Space;  k : ‖x‖ ≤ 7 / 2
  --> ⊢ (… • (1 / (2 * ‖x‖)) • 2 • (innerSL ℝ) x) v = (qo c (min ‖x‖ (7 / 2)) • (innerSL ℝ) x) v
  · simp [k];/-> ⊢ ‖x‖ * qo c ‖x‖ * (‖x‖⁻¹ * 2⁻¹ * (2 * inner ℝ x v)) = qo c ‖x‖ * inner ℝ x v -/ field_simp
  --> v : Space;  k : 7 / 2 ≤ ‖x‖
  --> ⊢ (… • (1 / (2 * ‖x‖)) • 2 • (innerSL ℝ) x) v = (qo c (min ‖x‖ (7 / 2)) • (innerSL ℝ) x) v
  have:qo c (7/2)=0:=by linarith [(qoe h (7/2)).1.trans h.2.2]
  simp [k,this]
lemma raC {c} (h:Good c):ContDiff ℝ 1 (ra 104 c):=contDiff_one_iff_hasFDerivAt.2 ⟨_,Continuous.smul (f:=fun x:Space=>qo c (min ‖x‖ (7/2))) (by unfold qo;fun_prop) (innerSL ℝ).continuous,rad h⟩
def ip (e:ℕ) (u v:ℕ→ℝ):=∑i∈Finset.range 104,∑j∈Finset.range 104,u i*v j*mo (i+j+e)
lemma moe (k):mo k=∫r in (0:ℝ)..7/2,r^k:=by simp [mo]
lemma isum {f:ℕ→ℕ→ℝ→ℝ} (n) (h:∀i j,Continuous (f i j)):∑i∈Finset.range n,∑j∈Finset.range n,∫r in 0..7/2,f i j r=∫r in 0..7/2,∑i∈Finset.range n,∑j∈Finset.range n,f i j r := by
  simp only [←Finset.sum_product'];/-> ⊢ ∑ x ∈ Finset.range n ×ˢ Finset.range n, ∫ (r : ℝ) in 0..7 / 2, f x.1 x.2 r = ∫ (r : ℝ) in 0..7 / 2, ∑ x ∈ Finset.range n ×ˢ Finset.range n, f x.1 x.2 r -/ rw [intervalIntegral.integral_finset_sum fun _ _=>(bdc (h _ _)).ii]
lemma pom (n u v r) (t:ℝ):po n u r*po n v r*t=∑i∈Finset.range n,∑j∈Finset.range n,u i*v j*(r^(i+j)*t) := by
  rw [po,po,Finset.sum_mul_sum];simp only [Finset.sum_mul];congr! 2;/-> a✝¹ : x✝¹ ∈ Finset.range n;  a✝ : x✝ ∈ Finset.range n  ⊢ u x✝¹ * r ^ x✝¹ * (v x✝ * r ^ x✝) * t = u x✝¹ * v x✝ * (r ^ (x✝¹ + x✝) * t) -/ ring
lemma ipe (e u v):ip e u v=∫r in 0..7/2,po 104 u r*po 104 v r*r^e := by
  simp only [ip,moe,←intervalIntegral.integral_const_mul,pom,←pow_add];/-> ⊢ ∑ x ∈ Finset.range 104, ∑ x_1 ∈ Finset.range 104, ∫ (x_2 : ℝ) in 0..7 / 2, u x * v x_1 * x_2 ^ (x + x_1 + e) = ∫ (r : ℝ) in 0..7 / 2, ∑ x ∈ Finset.range 104, ∑ x_1 ∈ Finset.range 104, u x * v x_1 * r ^ (x + x_1 + e) -/ exact isum _ (by intros;/-> ⊢ Continuous fun x => u i✝ * v j✝ * x ^ (i✝ + j✝ + e) -/ fun_prop)
lemma ips (e u v):ip e u v=ip e v u:=by simp only [ipe,mul_comm]
def pr (e u v) (k:ℕ):=(u:ℕ→ℝ) k-ip e u v/ip e v v*v k
lemma prs (e u v) (w:ℕ→ℝ):∑i∈Finset.range 104,pr e u v i*w i=∑i∈Finset.range 104,u i*w i-ip e u v/ip e v v*∑i∈Finset.range 104,v i*w i:=by simp only [pr,sub_mul,Finset.sum_sub_distrib,Finset.mul_sum,mul_assoc]
lemma pri (e u v w):ip e (pr e u v) w=ip e u w-ip e u v/ip e v v*ip e v w := by
  have a u:ip e u w=∑i∈Finset.range 104,u i*∑j∈Finset.range 104,w j*mo (i+j+e):=by simp only [ip,Finset.mul_sum,mul_assoc]
  rw [a,a,a,prs]
lemma prg (e) {u v} (a:Good u) (b:Good v):Good (pr e u v) := by
  unfold Good po at *;rw [prs,prs,a.2.1,a.2.2,b.2.1,b.2.2];/-> a : u 1 = 0 ∧ ∑ i ∈ Finset.range 104, u i * (7 / 2) ^ i = 0 ∧ ∑ i ∈ Finset.range 104, u i * (↑i * (7 / 2) ^ (i - 1)) = 0;  b : v 1 = 0 ∧ ∑ i ∈ Finset.range 104, v i * (7 / 2) ^ i = 0 ∧ ∑ i ∈ Finset.range 104, v i * (↑i * (7 / 2) ^ (i - 1)) = 0  ⊢ pr e u v 1 = 0 ∧ 0 - ip e u v / ip e v v * 0 = 0 ∧ 0 - ip e u v / ip e v v * 0 = 0 -/ simp [pr,a.1,b.1]
lemma gsg (F:Facts) (a:Fin 5):Good (gs a) := by
  have h (a:Fin 5):Good (raw a):=F.1 a a.2
  fin_cases a
  --> ⊢ Good (gs ↑((fun i => i) ⟨0, ⋯⟩))
  exacts [h 0,prg 2 (h 1) (h 0),prg 2 (prg 2 (h 2) (h 0)) (prg 2 (h 1) (h 0)),h 3,prg 4 (h 4) (h 3)]
lemma gso (F:Facts) (a b:Fin 5) (h:ll a=ll b) (n:a≠b):ip (2*ll a+2) (gs a) (gs b)=0 := by
  wlog k:b < a
  --> this : Facts → ∀ (a b : Fin 5), ll ↑a = ll ↑b → a ≠ b → b < a → ip (2 * ll ↑a + 2) (gs ↑a) (gs ↑b) = 0
  --> k : ¬b < a
  · rw [ips,h];/-> ⊢ ip (2 * ll ↑b + 2) (gs ↑b) (gs ↑a) = 0 -/ exact this F b a h.symm n.symm (by omega)
  --> k : b < a
  have p (a:Fin 5):nr a≠0:=(F.2.1 a a.2).ne'
  have z e u v (h:ip e v v≠0):ip e (pr e u v) v=0:=by rw [pri];/-> ⊢ ip e u v - ip e u v / ip e v v * ip e v v = 0 -/ simp [h]
  have A:ip 2 g1 (raw 0)=0:=z 2 (raw 1) _ (p 0)
  have B:ip 2 g2 (raw 0)=0:=z 2 (raw 2) _ (p 0)
  have C:ip 2 (pr 2 g2 g1) (raw 0)=0:=by rw [pri,A,B];/-> ⊢ 0 - ip 2 g2 g1 / ip 2 g1 g1 * 0 = 0 -/ simp
  fin_cases a <;> fin_cases b <;> simp [ll] at h k
  --> n : (fun i => i) ⟨1, ⋯⟩ ≠ (fun i => i) ⟨0, ⋯⟩;  h k : True
  --> ⊢ ip (2 * ll ↑((fun i => i) ⟨1, ⋯⟩) + 2) (gs ↑((fun i => i) ⟨1, ⋯⟩)) (gs ↑((fun i => i) ⟨0, ⋯⟩)) = 0
  exacts [A,C,z 2 g2 g1 (p 1),z 4 (raw 4) (raw 3) (p 3)]
def ia:Fin 9→Fin 5:=![0,1,2,3,3,3,4,4,4]
def iy:Fin 9→Fin 4:=![0,0,0,1,2,3,1,2,3]
lemma ial:∀m,la (iy m)=ll (ia m):=by unfold ll;/-> ⊢ ∀ (m : Fin 9), la (iy m) = ↑(ia m) / 3 -/ decide
def nc (a:ℕ):=√(κ*nr a)⁻¹
lemma nc2 (F:Facts) (a:Fin 5):nc a^2=(κ*nr a)⁻¹:=Real.sq_sqrt (inv_pos.2 (mul_pos kp (F.2.1 a a.2))).le
def ch (m:Fin 9) (x:Space):=nc (ia m)*(ra 104 (gs (ia m)) x*YY (iy m) x)
lemma chd (F:Facts) (m):ContDiff ℝ 1 (ch m):=contDiff_const.mul ((raC (gsg F _)).mul (Yd _))
lemma chz (F:Facts) {x} (h:7/2 < ‖x‖) (m):ch m x=0:=by simp [ch,raz (gsg F _).2.1 h]
lemma chk (F:Facts) (m):Ck (ch m):=⟨(chd F m).continuous,csb _ fun _ h=>chz F h m⟩
lemma Ys (a w) (r:ℝ):YY a (r•w)=r^la a*YY a w:=by cases a using Fin.cases <;> simp [la];/-> i✝ : Fin 3  ⊢ √3 * (r * w.ofLp i✝) = r * (√3 * w.ofLp i✝) -/ ring
lemma Rp:(0:ℝ) ≤ 7/2:=by norm_num
lemma cho (F:Facts) (m n):∫x,ch m x*ch n x=if m=n then 1 else 0 := by
  rw [polarR ((bdc ((chk F m).mul (chk F n)).1).int ((chk F m).mul (chk F n)).2) Rp fun x h=>by simp [chz F h],icg (g:=fun r=>po 104 (gs (ia m)) r*po 104 (gs (ia n)) r*r^(la (iy m)+la (iy n)+2)*(nc (ia m)*nc (ia n)*II (YY (iy m)) (YY (iy n)))) Rp fun r p q=>by
    --> r : ℝ;  p : 0 < r;  q : r < 7 / 2
    --> ⊢ r ^ 2 * ∫ (w : Space), ch m (r • w) * ch n (r • w) ∂σ = po 104 (gs ↑(ia m)) r * po 104 (gs ↑(ia n)) r * r ^ (la (iy m) + la (iy n) + 2) * (nc ↑(ia m) * nc ↑(ia n) * II (YY (iy m)) (YY (iy n)))
    simp only [II,←integral_const_mul];/-> ⊢ ∫ (a : Space), r ^ 2 * (ch m (r • a) * ch n (r • a)) ∂σ = ∫ (a : Space), … * (nc ↑(ia m) * nc ↑(ia n) * (YY (iy m) a * YY (iy n) a)) ∂σ -/ exact scg fun w h=>by simp only [ch,rae p q h,Ys];/-> w : Space;  h : ‖w‖ = 1  ⊢ r ^ 2 * (nc ↑(ia m) * (po 104 (gs ↑(ia m)) r * (r ^ la (iy m) * YY (iy m) w)) * (nc ↑(ia n) * (po 104 (gs ↑(ia n)) r * (r ^ la (iy n) * YY (iy n) w)))) = … * (nc ↑(ia m) * nc ↑(ia n) * (YY (iy m) w * YY (iy n) w)) -/ ring]
  --> ⊢ κ * ∫ (r : ℝ) in 0..7 / 2, po 104 (gs ↑(ia m)) r * po 104 (gs ↑(ia n)) r * r ^ (la (iy m) + la (iy n) + 2) * (nc ↑(ia m) * nc ↑(ia n) * II (YY (iy m)) (YY (iy n))) = if m = n then 1 else 0
  rw [intervalIntegral.integral_mul_const,←ipe,Yo]
  --> ⊢ κ * (ip (la (iy m) + la (iy n) + 2) (gs ↑(ia m)) (gs ↑(ia n)) * (nc ↑(ia m) * nc ↑(ia n) * if iy m = iy n then 1 else 0)) = if m = n then 1 else 0
  by_cases h:m=n
  --> h : m = n
  · subst h;rw [←two_mul,ial,←sq,nc2 F,if_pos rfl,if_pos rfl];change κ*(nr (ia m)*_)=1
    --> ⊢ κ * (nr ↑(ia m) * ((κ * nr ↑(ia m))⁻¹ * 1)) = 1
    have:=kp;have:=F.2.1 _ (ia m).2;/-> this✝ : 0 < κ;  this : 0 < nr ↑(ia m) -/ field_simp
  --> h : ¬m = n
  rw [if_neg h];split_ifs with k
  --> k : iy m = iy n
  --> ⊢ κ * (ip (la (iy m) + la (iy n) + 2) (gs ↑(ia m)) (gs ↑(ia n)) * (nc ↑(ia m) * nc ↑(ia n) * 1)) = 0
  · rw [←k,←two_mul,ial,gso F _ _ (by rw [←ial,←ial,k]) (by revert m n;decide)];/-> ⊢ κ * (0 * (nc ↑(ia m) * nc ↑(ia n) * 1)) = 0 -/ simp
  --> k : ¬iy m = iy n
  --> ⊢ κ * (ip (la (iy m) + la (iy n) + 2) (gs ↑(ia m)) (gs ↑(ia n)) * (nc ↑(ia m) * nc ↑(ia n) * 0)) = 0
  simp
lemma cht (F:Facts):∑m,∑k,∫x,pd k (ch m) x^2=eT := by
  let T (a:ℕ):=∑i∈Finset.range 104,∑j∈Finset.range 104,gs a i*gs a j*(i*j+ll a*(i+j+3))*mo (i+j+2*ll a)
  have A m:∑k,∫x,pd k (ch m) x^2=T (ia m)/nr (ia m) := by
    have g:=gsg F (ia m)
    --> g : Good (gs ↑(ia m))
    have e k x:pd k (ch m) x=nc (ia m)*(qo (gs (ia m)) (min ‖x‖ (7/2))*x k*YY (iy m) x+ra 104 (gs (ia m)) x*pd k (YY (iy m)) x) := by
      unfold ch;rw [pdm contDiff_const ((raC g).mul (Yd _)),pdm (raC g) (Yd _)];/-> ⊢ pd k (fun x => nc ↑(ia m)) x * (ra 104 (gs ↑(ia m)) x * YY (iy m) x) + nc ↑(ia m) * (pd k (ra 104 (gs ↑(ia m))) x * YY (iy m) x + …) = nc ↑(ia m) * (qo (gs ↑(ia m)) (min ‖x‖ (7 / 2)) * x.ofLp k * YY (iy m) x + ra 104 (gs ↑(ia m)) x * pd k (YY (iy m)) x) -/ simp [pd,(rad g x).fderiv,EuclideanSpace.inner_single_right]
    have q0:qo (gs (ia m)) (7/2)=0:=by linarith [(qoe g (7/2)).1.trans g.2.2]
    have i k (_:k∈Finset.univ):Integrable fun x=>pd k (ch m) x^2:=((bdc (pdc (chd F m) k)).pow 2).int (csq ((chk F m).2.fderiv_apply ℝ _))
    let c:=gs (ia m);let d (i:ℕ):=gs (ia m) i*i;let l:=ll (ia m)
    have t:T (ia m)=ip (2*l) d d+l*(ip (2*l) d c+ip (2*l) c d+3*ip (2*l) c c) := by
      simp only [T,ip,Finset.mul_sum,←Finset.sum_add_distrib,c,d,l];exact Finset.sum_congr rfl fun _ _=>Finset.sum_congr rfl fun _ _=>by ring
    simp (disch:=iint) only [ipe,←intervalIntegral.integral_const_mul,←intervalIntegral.integral_add] at t
    --> t : T ↑(ia m) = ∫ (x : ℝ) in 0..7 / 2, po 104 d x * po 104 d x * x ^ (2 * l) + ↑l * (po 104 d x * po 104 c x * x ^ (2 * l) + po 104 c x * po 104 d x * x ^ (2 * l) + 3 * (po 104 c x * po 104 c x * x ^ (2 * l)))
    rw [←integral_finset_sum _ i,polarR (integrable_finset_sum _ i) Rp fun x h=>by simp [e,h.le,q0,raz g.2.1 h],show T (ia m)/nr (ia m)=κ*(nc (ia m)^2*T (ia m)) by rw [nc2 F];have:=kp;field_simp,t]
    --> ⊢ κ * ∫ (r : ℝ) in 0..7 / 2, r ^ 2 * ∫ (w : Space), ∑ i, pd i (ch m) (r • w) ^ 2 ∂σ = κ * (nc ↑(ia m) ^ 2 * ∫ (x : ℝ) in 0..7 / 2, po 104 d x * po 104 d x * x ^ (2 * l) + ↑l * (po 104 d x * po 104 c x * x ^ (2 * l) + po 104 c x * po 104 d x * x ^ (2 * l) + 3 * (po 104 c x * po 104 c x * x ^ (2 * l))))
    refine congrArg _ ?_;rw [←intervalIntegral.integral_const_mul];refine icg Rp fun r p q=>?_
    --> r : ℝ;  p : 0 < r;  q : r < 7 / 2
    --> ⊢ … = nc ↑(ia m) ^ 2 * (po 104 d r * po 104 d r * r ^ (2 * l) + ↑l * (po 104 d r * po 104 c r * r ^ (2 * l) + po 104 c r * po 104 d r * r ^ (2 * l) + 3 * (po 104 c r * po 104 c r * r ^ (2 * l))))
    simp only [d,c,l,←(qoe g r).2,←ial]
    --> ⊢ … = nc ↑(ia m) ^ 2 * (r ^ 2 * qo (gs ↑(ia m)) r * (r ^ 2 * qo (gs ↑(ia m)) r) * r ^ (2 * la (iy m)) + ↑(la (iy m)) * (r ^ 2 * qo (gs ↑(ia m)) r * po 104 (gs ↑(ia m)) r * r ^ (2 * la (iy m)) + po 104 (gs ↑(ia m)) r * (r ^ 2 * qo (gs ↑(ia m)) r) * r ^ (2 * la (iy m)) + 3 * (po 104 (gs ↑(ia m)) r * po 104 (gs ↑(ia m)) r * r ^ (2 * la (iy m)))))
    set Q:=qo (gs (ia m)) r with hQ
    --> ⊢ … = nc ↑(ia m) ^ 2 * (r ^ 2 * Q * (r ^ 2 * Q) * r ^ (2 * la (iy m)) + ↑(la (iy m)) * (r ^ 2 * Q * po 104 (gs ↑(ia m)) r * r ^ (2 * la (iy m)) + po 104 (gs ↑(ia m)) r * (r ^ 2 * Q) * r ^ (2 * la (iy m)) + …))
    set P:=po 104 (gs (ia m)) r with hP
    --> ⊢ … = nc ↑(ia m) ^ 2 * (… + ↑(la (iy m)) * (r ^ 2 * Q * P * r ^ (2 * la (iy m)) + P * (r ^ 2 * Q) * r ^ (2 * la (iy m)) + 3 * (P * P * r ^ (2 * la (iy m)))))
    rw [scg (g:=fun w=>nc (ia m)^2*(r^(2*la (iy m))*(r^2*Q^2+2*la (iy m)*Q*P)*(YY (iy m) w*YY (iy m) w)+3*la (iy m)*P^2)),integral_const_mul,integral_add (by sint) (by sint),integral_const_mul,←II,Yo]
    --> ⊢ r ^ 2 * (nc ↑(ia m) ^ 2 * ((r ^ (2 * la (iy m)) * (r ^ 2 * Q ^ 2 + 2 * ↑(la (iy m)) * Q * P) * if iy m = iy m then 1 else 0) + ∫ (a : Space), 3 * ↑(la (iy m)) * P ^ 2 ∂σ)) = …
    · cases iy m using Fin.cases <;> simp [la] <;> ring
    --> ⊢ ∀ (x : Space), ‖x‖ = 1 → ∑ i, pd i (ch m) (r • x) ^ 2 = nc ↑(ia m) ^ 2 * (r ^ (2 * la (iy m)) * (r ^ 2 * Q ^ 2 + 2 * ↑(la (iy m)) * Q * P) * (YY (iy m) x * YY (iy m) x) + 3 * ↑(la (iy m)) * P ^ 2)
    intro w h;have n:=nsq w;rw [h] at n
    --> w : Space;  h : ‖w‖ = 1;  n : 1 ^ 2 = w.ofLp 0 ^ 2 + w.ofLp 1 ^ 2 + w.ofLp 2 ^ 2
    --> ⊢ ∑ i, pd i (ch m) (r • w) ^ 2 = nc ↑(ia m) ^ 2 * (… * (YY (iy m) w * YY (iy m) w) + 3 * ↑(la (iy m)) * P ^ 2)
    simp only [e,rae p q h,nsm p.le h,min_eq_left q.le,←hQ,←hP]
    --> ⊢ ∑ x, (nc ↑(ia m) * (Q * (r • w).ofLp x * YY (iy m) (r • w) + P * pd x (YY (iy m)) (r • w))) ^ 2 = …
    have s:√3^2=3:=Real.sq_sqrt (by norm_num)
    clear_value P Q;generalize nc (ia m)=z;clear * - n s
    --> z : ℝ  ⊢ ∑ x, (z * …) ^ 2 = z ^ 2 * …
    cases iy m using Fin.cases with
    --> ⊢ ∑ x, (z * (Q * (r • w).ofLp x * YY 0 (r • w) + P * pd x (YY 0) (r • w))) ^ 2 = z ^ 2 * (r ^ (2 * la 0) * (r ^ 2 * Q ^ 2 + 2 * ↑(la 0) * Q * P) * (YY 0 w * YY 0 w) + 3 * ↑(la 0) * P ^ 2)
    | zero => simp [la,pd,Fin.sum_univ_three];/-> ⊢ (z * (Q * (r * w.ofLp 0))) ^ 2 + (z * (Q * (r * w.ofLp 1))) ^ 2 + (z * (Q * (r * w.ofLp 2))) ^ 2 = z ^ 2 * (r ^ 2 * Q ^ 2) -/ linear_combination -(z*Q*r)^2*n
    --> j : Fin 3
    --> ⊢ ∑ x, (z * (Q * (r • w).ofLp x * YY j.succ (r • w) + P * pd x (YY j.succ) (r • w))) ^ 2 = z ^ 2 * (r ^ (2 * la j.succ) * (r ^ 2 * Q ^ 2 + 2 * ↑(la j.succ) * Q * P) * (YY j.succ w * YY j.succ w) + 3 * ↑(la j.succ) * P ^ 2)
    | succ j => simp only [Y1,la,Fin.cases_succ,pdm contDiff_const (show ContDiff ℝ 1 fun x:Space=>x j by fun_prop),pdx];generalize √3=t at *;/-> t : ℝ;  s : t ^ 2 = 3  ⊢ ∑ x, (z * (Q * (r • w).ofLp x * (t * (r • w).ofLp j) + P * (pd x (fun x => t) (r • w) * (r • w).ofLp j + t * if j = x then 1 else 0))) ^ 2 = z ^ 2 * (r ^ (2 * 1) * (r ^ 2 * Q ^ 2 + 2 * ↑1 * Q * P) * (t * w.ofLp j * (t * w.ofLp j)) + 3 * ↑1 * P ^ 2) -/ linear_combination (norm:=(fin_cases j <;> simp [pd,Fin.sum_univ_three] <;> ring)) -(z*Q*r^2*t*w j)^2*n+z^2*P^2*s
  change _=∑a∈Finset.range 5,oc a*T a
  --> ⊢ ∑ m, ∑ k, ∫ (x : Space), pd k (ch m) x ^ 2 = ∑ a ∈ Finset.range 5, oc a * T a
  clear_value T;simp only [A];simp [Fin.sum_univ_succ,Finset.sum_range_succ,ia,oc,ll];/-> ⊢ T 0 / nr 0 + (T 1 / nr 1 + (T 2 / nr 2 + (T 3 / nr 3 + (T 3 / nr 3 + (T 3 / nr 3 + (T 4 / nr 4 + (T 4 / nr 4 + T 4 / nr 4))))))) = (nr 0)⁻¹ * T 0 + (nr 1)⁻¹ * T 1 + (nr 2)⁻¹ * T 2 + (2 + 1) / nr 3 * T 3 + (2 + 1) / nr 4 * T 4 -/ ring
lemma gam (F:Facts) (x y):∑m,ch m x*ch m y=∑a∈Finset.range 5,oc a/κ*(ra 104 (gs a) x*ra 104 (gs a) y*inner ℝ x y^ll a) := by
  have a m:ch m x*ch m y=(κ*nr (ia m))⁻¹*ra 104 (gs (ia m)) x*ra 104 (gs (ia m)) y*![1,3*(x 0*y 0),3*(x 1*y 1),3*(x 2*y 2)] (iy m) := by
    have b a:![1,3*(x 0*y 0),3*(x 1*y 1),3*(x 2*y 2)] a=YY a x*YY a y := by
      cases a using Fin.cases with
      --> ⊢ ![1, 3 * (x.ofLp 0 * y.ofLp 0), 3 * (x.ofLp 1 * y.ofLp 1), 3 * (x.ofLp 2 * y.ofLp 2)] 0 = YY 0 x * YY 0 y
      | zero => simp
      --> i : Fin 3  ⊢ … i.succ = YY i.succ x * YY i.succ y
      | succ i => rw [Y1];/-> ⊢ … = (fun x => √3 * x.ofLp i) x * (fun x => √3 * x.ofLp i) y -/ fin_cases i <;> simp [mul_mul_mul_comm (√3)]
    rw [b,←nc2 F,ch,ch];/-> ⊢ nc ↑(ia m) * (ra 104 (gs ↑(ia m)) x * YY (iy m) x) * (nc ↑(ia m) * (ra 104 (gs ↑(ia m)) y * YY (iy m) y)) = nc ↑(ia m) ^ 2 * ra 104 (gs ↑(ia m)) x * ra 104 (gs ↑(ia m)) y * (YY (iy m) x * YY (iy m) y) -/ ring
  simp [a,Fin.sum_univ_succ,Finset.sum_range_succ,ia,iy,oc,ll,PiLp.inner_apply];ring
lemma cve (a b e r) (h:e < 3):po 209 (cv a b e) r=po 104 (gs a) r*po 104 (gs b) r*r^e := by
  rw [pom];simp only [po,cv,Finset.sum_mul];rw [Finset.sum_comm];refine Finset.sum_congr rfl fun i m=>?_
  --> i : ℕ;  m : i ∈ Finset.range 104
  --> ⊢ ∑ x ∈ Finset.range 209, ∑ i_1 ∈ Finset.range 104, (if i + i_1 + e = x then gs a i * gs b i_1 else 0) * r ^ x = ∑ j ∈ Finset.range 104, gs a i * gs b j * (r ^ (i + j) * r ^ e)
  rw [Finset.sum_comm];refine Finset.sum_congr rfl fun j n=>?_
  --> j : ℕ;  n : j ∈ Finset.range 104
  --> ⊢ ∑ x ∈ Finset.range 209, (if i + j + e = x then gs a i * gs b j else 0) * r ^ x = …
  simp only [Finset.mem_range] at m n;/-> m : i < 104;  n : j < 104 -/ simp [show i+j+e < 209 by omega,pow_add]
def rho (x):=∑m,ch m x*ch m x
lemma dne (r):po 209 dn r=∑a∈Finset.range 5,oc a*(po 104 (gs a) r*po 104 (gs a) r*r^(2*ll a)) := by
  rw [po];simp only [dn,Finset.sum_mul];rw [Finset.sum_comm];refine Finset.sum_congr rfl fun a m=>?_
  --> a : ℕ;  m : a ∈ Finset.range 5  ⊢ ∑ x ∈ Finset.range 209, oc a * cv a a (2 * ll a) x * r ^ x = …
  rw [←cve _ _ _ _ (by simp at m;unfold ll;omega)];/-> ⊢ ∑ x ∈ Finset.range 209, oc a * cv a a (2 * ll a) x * r ^ x = oc a * po 209 (cv a a (2 * ll a)) r -/ simp only [po,Finset.mul_sum,mul_assoc]
lemma gsz (F:Facts) {a} (m:a∈Finset.range 5):po 104 (gs a) (7/2)=0:=(gsg F ⟨a,Finset.mem_range.1 m⟩).2.1
lemma dnz (F:Facts):po 209 dn (7/2)=0:=by rw [dne];/-> ⊢ ∑ a ∈ Finset.range 5, oc a * (po 104 (gs a) (7 / 2) * po 104 (gs a) (7 / 2) * (7 / 2) ^ (2 * ll a)) = 0 -/ exact Finset.sum_eq_zero fun a m=>by simp [gsz F m]
lemma rhoe (F:Facts) (x):rho x=ra 209 dn x/κ := by
  rw [rho,gam F,ra,dne,Finset.sum_div];refine Finset.sum_congr rfl fun a m=>?_
  --> a : ℕ;  m : a ∈ Finset.range 5
  --> ⊢ oc a / κ * (ra 104 (gs a) x * ra 104 (gs a) x * inner ℝ x x ^ ll a) = oc a * (po 104 (gs a) (min ‖x‖ (7 / 2)) * po 104 (gs a) (min ‖x‖ (7 / 2)) * min ‖x‖ (7 / 2) ^ (2 * ll a)) / κ
  rcases le_total ‖x‖ (7/2) with h|h <;> simp [ra,h,gsz F m];/-> h : ‖x‖ ≤ 7 / 2  ⊢ oc a / κ * (po 104 (gs a) ‖x‖ * po 104 (gs a) ‖x‖ * (‖x‖ ^ 2) ^ ll a) = oc a * (po 104 (gs a) ‖x‖ * po 104 (gs a) ‖x‖ * ‖x‖ ^ (2 * ll a)) / κ -/ ring
lemma trie (i j a b:ℕ):∫r in (0:ℝ)..7/2,∫s in (0:ℝ)..7/2,r^i*s^j*max r s^a*min r s^b=tri (i+a) (j+b)+tri (j+a) (i+b) := by
  rw [icg (g:=fun r=>(1/((j:ℝ)+b+1)-1/(j+a+1))*r^(i+j+a+b+1)+mo (j+a)*r^(i+b)) Rp,intervalIntegral.integral_add (by iint) (by iint)]
  --> ⊢ (∫ (x : ℝ) in 0..7 / 2, (1 / (↑j + ↑b + 1) - 1 / (↑j + ↑a + 1)) * x ^ (i + j + a + b + 1)) + ∫ (x : ℝ) in 0..7 / 2, mo (j + a) * x ^ (i + b) = …
  · simp [tri,mo];generalize (7/2:ℝ)=R;field_simp;/-> R : ℝ  ⊢ (long) -/ ring
  --> ⊢ ∀ (r : ℝ), 0 < r → r < 7 / 2 → ∫ (s : ℝ) in 0..7 / 2, … = (1 / (↑j + ↑b + 1) - 1 / (↑j + ↑a + 1)) * r ^ (i + j + a + b + 1) + mo (j + a) * r ^ (i + b)
  intro r p q
  --> r : ℝ;  p : 0 < r;  q : r < 7 / 2
  rw [isplit (g:=fun s=>r^(i+a)*s^(j+b)) (h:=fun s=>r^(i+b)*s^(j+a)) p.le q.le (by fun_prop) (by fun_prop) (fun s _ k=>by simp [k.le];ring) (fun s k _=>by simp [k.le];/-> s : ℝ;  k : r < s;  x✝ : s < 7 / 2  ⊢ r ^ i * s ^ j * s ^ a * r ^ b = r ^ (i + b) * s ^ (j + a) -/ ring)]
  --> ⊢ (∫ (r_1 : ℝ) in 0..r, r ^ (i + a) * r_1 ^ (j + b)) + ∫ (r_1 : ℝ) in r..7 / 2, r ^ (i + b) * r_1 ^ (j + a) = …
  simp [mo];/-> ⊢ r ^ (i + a) * (r ^ (j + b + 1) / (↑j + ↑b + 1)) + r ^ (i + b) * (((7 / 2) ^ (j + a + 1) - r ^ (j + a + 1)) / (↑j + ↑a + 1)) = ((↑j + ↑b + 1)⁻¹ - (↑j + ↑a + 1)⁻¹) * r ^ (i + j + a + b + 1) + (7 / 2) ^ (j + a + 1) / (↑j + ↑a + 1) * r ^ (i + b) -/ ring
def KK (f:Space×Space→ℝ):=∫p,‖p.1-p.2‖⁻¹*f p ∂volume.prod volume
lemma KKi {f g} (a:Ck f) (b:Ck g) (l:ℕ):Integrable (fun p:Space×Space=>‖p.1-p.2‖⁻¹*(f p.1*g p.2*inner ℝ p.1 p.2^l)) (volume.prod volume):=
  wi li3 ((a.1.fst'.mul b.1.snd').mul (by fun_prop)) (.intro (IsCompact.prod a.2 b.2) fun p m=>by
    --> ⊢ f p.1 * g p.2 * inner ℝ p.1 p.2 ^ l = 0
    rcases not_and_or.1 m with h|h <;> simp [image_eq_zero_of_notMem_tsupport h])
lemma rak {n c} (h:po n c (7/2)=0):Ck (ra n c):=⟨rac _ _,csb _ fun _=>raz h⟩
lemma pot {n c l} (h:po n c (7/2)=0) (hl:l < 3) {x:Space} (p:0 < ‖x‖):∫y,‖x-y‖⁻¹*(ra n c y*inner ℝ x y^l)=κ*∫s in 0..7/2,s^2*(po n c s*mp l (max ‖x‖ s) (min ‖x‖ s)) := by
  rw [polarR (wi (klj x) (by fun_prop) (by exact (rak h).2.mul_right)) Rp fun y k=>by simp [raz h k]]
  --> ⊢ κ * ∫ (r : ℝ) in 0..7 / 2, r ^ 2 * ∫ (w : Space), ‖x - r • w‖⁻¹ * (ra n c (r • w) * inner ℝ x (r • w) ^ l) ∂σ = …
  congr 1;apply intervalIntegral.integral_congr_ae
  --> ⊢ ∀ᵐ (x_1 : ℝ), x_1 ∈ uIoc 0 (7 / 2) → x_1 ^ 2 * ∫ (w : Space), ‖x - x_1 • w‖⁻¹ * (ra n c (x_1 • w) * inner ℝ x (x_1 • w) ^ l) ∂σ = x_1 ^ 2 * (po n c x_1 * mp l (max ‖x‖ x_1) (min ‖x‖ x_1))
  filter_upwards [volume.ae_ne ‖x‖,volume.ae_ne (7/2:ℝ)] with s a b m
  --> s : ℝ;  a : s ≠ ‖x‖;  b : s ≠ 7 / 2;  m : s ∈ uIoc 0 (7 / 2)
  --> ⊢ s ^ 2 * ∫ (w : Space), ‖x - s • w‖⁻¹ * (ra n c (s • w) * inner ℝ x (s • w) ^ l) ∂σ = s ^ 2 * (po n c s * mp l (max ‖x‖ s) (min ‖x‖ s))
  rw [uIoc_of_le Rp] at m
  --> m : s ∈ Ioc 0 (7 / 2)
  congr 1;rw [←multi hl p m.1 a.symm,←integral_const_mul];/-> ⊢ … = ∫ (a : Space), po n c s * (‖x - s • a‖⁻¹ * inner ℝ x (s • a) ^ l) ∂σ -/ exact scg fun w k=>by rw [rae m.1 (m.2.lt_of_ne b) k];/-> w : Space;  k : ‖w‖ = 1  ⊢ ‖x - s • w‖⁻¹ * (po n c s * inner ℝ x (s • w) ^ l) = po n c s * (‖x - s • w‖⁻¹ * inner ℝ x (s • w) ^ l) -/ ring
lemma core {n c l} (h:po n c (7/2)=0) (hl:l < 3):KK (fun p=>ra n c p.1*ra n c p.2*inner ℝ p.1 p.2^l)=κ^2*(2*∑i∈Finset.range n,∑j∈Finset.range n,c i*c j*Numerics.ker l i j) := by
  obtain ⟨A,B,a,b,u,v⟩:∃(A B:ℝ) (a b:ℕ),(∀r s:ℝ,0 < r→ r^2*s^2*mp l r s=A*r^a*s^b+B*r*s^6) ∧ ∀i j,Numerics.ker l i j=A*tri (i+a) (j+b)+B*tri (i+1) (j+6) := by
    refine ⟨if l=0 then 1 else 1/3,if l=2 then 2/15 else 0,if l=2 then 3 else 1,if l=0 then 2 else 4,?_,?_⟩ <;> intros <;> interval_cases l <;> simp [mp,Numerics.ker] <;> field_simp
  let T (i j:ℕ) (r s:ℝ):=c i*c j*(A*(r^i*s^j*max r s^a*min r s^b)+B*(r^i*s^j*max r s^1*min r s^6))
  have t i j:∫r in 0..7/2,∫s in 0..7/2,T i j r s=c i*c j*Numerics.ker l i j+c j*c i*Numerics.ker l j i := by
    simp (disch:=iint) only [T,intervalIntegral.integral_const_mul,intervalIntegral.integral_add,v]
    --> ⊢ c i * c j * ∫ (x : ℝ) in 0..7 / 2, (A * ∫ (x_1 : ℝ) in 0..7 / 2, x ^ i * x_1 ^ j * max x x_1 ^ a * min x x_1 ^ b) + B * ∫ (x_1 : ℝ) in 0..7 / 2, x ^ i * x_1 ^ j * max x x_1 ^ 1 * min x x_1 ^ 6 = c i * c j * (A * tri (i + a) (j + b) + B * tri (i + 1) (j + 6)) + c j * c i * (A * tri (j + a) (i + b) + B * tri (j + 1) (i + 6))
    rw [intervalIntegral.integral_add (by iint) (by iint)];simp only [intervalIntegral.integral_const_mul,trie];/-> ⊢ c i * c j * (A * (tri (i + a) (j + b) + tri (j + a) (i + b)) + B * (tri (i + 1) (j + 6) + tri (j + 1) (i + 6))) = … -/ ring
  have S:2*∑i∈Finset.range n,∑j∈Finset.range n,c i*c j*Numerics.ker l i j=∑i∈Finset.range n,∑j∈Finset.range n,∫r in 0..7/2,∫s in 0..7/2,T i j r s := by
    simp only [t,Finset.sum_add_distrib,two_mul];congr 1;/-> ⊢ … = ∑ x ∈ Finset.range n, ∑ x_1 ∈ Finset.range n, c x_1 * c x * Numerics.ker l x_1 x -/ exact Finset.sum_comm
  have I:=KKi (rak h) (rak h) l
  --> I : Integrable (fun p => ‖p.1 - p.2‖⁻¹ * (ra n c p.1 * ra n c p.2 * inner ℝ p.1 p.2 ^ l)) (volume.prod volume)
  rw [S,isum _ (by intros;unfold T;fun_prop),KK,integral_prod _ I,polarR I.integral_prod_left Rp fun x k=>by simp [raz h k],sq κ,mul_assoc]
  --> ⊢ κ * ∫ (r : ℝ) in 0..7 / 2, r ^ 2 * ∫ (w : Space), ∫ (y : Space), ‖(r • w, y).1 - (r • w, y).2‖⁻¹ * (ra n c (r • w, y).1 * ra n c (r • w, y).2 * inner ℝ (r • w, y).1 (r • w, y).2 ^ l) ∂σ = κ * (κ * ∫ (r : ℝ) in 0..7 / 2, ∑ i ∈ Finset.range n, ∑ j ∈ Finset.range n, ∫ (s : ℝ) in 0..7 / 2, T i j r s)
  congr 1;rw [←intervalIntegral.integral_const_mul];refine icg Rp fun r p q=>?_
  --> r : ℝ;  p : 0 < r;  q : r < 7 / 2
  --> ⊢ r ^ 2 * ∫ (w : Space), ∫ (y : Space), ‖(r • w, y).1 - (r • w, y).2‖⁻¹ * (ra n c (r • w, y).1 * ra n c (r • w, y).2 * inner ℝ (r • w, y).1 (r • w, y).2 ^ l) ∂σ = κ * ∑ i ∈ Finset.range n, ∑ j ∈ Finset.range n, ∫ (s : ℝ) in 0..7 / 2, T i j r s
  rw [scg (g:=fun _=>κ*(po n c r*∫s in 0..7/2,s^2*(po n c s*mp l (max r s) (min r s)))) fun w m=>by
    --> w : Space;  m : ‖w‖ = 1
    --> ⊢ … = κ * (po n c r * ∫ (s : ℝ) in 0..7 / 2, s ^ 2 * (po n c s * mp l (max r s) (min r s)))
    have:=pot h hl (x:=r•w) (by rwa [nsm p.le m]);rw [nsm p.le m] at this
    --> this : ∫ (y : Space), ‖r • w - y‖⁻¹ * (ra n c y * inner ℝ (r • w) y ^ l) = κ * ∫ (s : ℝ) in 0..7 / 2, s ^ 2 * (po n c s * mp l (max r s) (min r s))
    rw [mul_left_comm,←this,←integral_const_mul];simp only [rae p q m];congr 1;ext;/-> ⊢ ‖r • w - x✝‖⁻¹ * (po n c r * ra n c x✝ * inner ℝ (r • w) x✝ ^ l) = po n c r * (‖r • w - x✝‖⁻¹ * (ra n c x✝ * inner ℝ (r • w) x✝ ^ l)) -/ ring]
  --> ⊢ r ^ 2 * ∫ (x : Space), κ * (po n c r * ∫ (s : ℝ) in 0..7 / 2, s ^ 2 * (po n c s * mp l (max r s) (min r s))) ∂σ = …
  rw [integral_const,probReal_univ,one_smul,mul_left_comm,isum _ (by intros;unfold T;fun_prop)];congr 1
  --> ⊢ r ^ 2 * … = ∫ (r_1 : ℝ) in 0..7 / 2, ∑ i ∈ Finset.range n, ∑ j ∈ Finset.range n, T i j r r_1
  simp only [←intervalIntegral.integral_const_mul];refine icg Rp fun s _ _=>?_
  --> s : ℝ;  x✝¹ : 0 < s;  x✝ : s < 7 / 2
  --> ⊢ r ^ 2 * (po n c r * (s ^ 2 * …)) = ∑ i ∈ Finset.range n, ∑ j ∈ Finset.range n, T i j r s
  have e:=u (max r s) (min r s) (by positivity);rw [←mul_pow,max_mul_min] at e
  --> e : (r * s) ^ 2 * mp l (max r s) (min r s) = A * max r s ^ a * min r s ^ b + B * max r s * min r s ^ 6
  trans po n c r*po n c s*((r*s)^2*mp l (max r s) (min r s))
  --> ⊢ … = po n c r * po n c s * ((r * s) ^ 2 * mp l (max r s) (min r s))
  · ring
  --> ⊢ po n c r * po n c s * ((r * s) ^ 2 * mp l (max r s) (min r s)) = …
  rw [e,po,po,Finset.sum_mul_sum];simp only [Finset.sum_mul,T];congr! 2;/-> a✝¹ : x✝¹ ∈ Finset.range n;  a✝ : x✝ ∈ Finset.range n  ⊢ c x✝¹ * r ^ x✝¹ * (c x✝ * s ^ x✝) * (A * max r s ^ a * min r s ^ b + B * max r s * min r s ^ 6) = c x✝¹ * c x✝ * (A * (r ^ x✝¹ * s ^ x✝ * max r s ^ a * min r s ^ b) + B * (r ^ x✝¹ * s ^ x✝ * max r s ^ 1 * min r s ^ 6)) -/ ring
lemma CCs {I:Type} [Fintype I] {f g:I→Space→ℝ} (a:∀i,Ck (f i)) (b:∀i,Ck (g i)):∑i,CC (f i) (g i)=KK fun p=>∑i,g i p.1*f i p.2 := by
  have h i:=KKi (b i) (a i) 0;simp only [pow_zero,mul_one] at h
  --> h : ∀ (i : I), Integrable (fun p => ‖p.1 - p.2‖⁻¹ * (g i p.1 * f i p.2)) (volume.prod volume)
  simp only [KK,Finset.mul_sum];rw [integral_finset_sum _ fun i _=>h i];congr 1;ext i
  --> i : I
  --> ⊢ CC (f i) (g i) = ∫ (a : Space × Space), ‖a.1 - a.2‖⁻¹ * (g i a.1 * f i a.2) ∂volume.prod volume
  rw [integral_prod _ (h i),CC];simp only [←integral_mul_const];congr 1;ext;congr 1;ext;/-> x✝¹ x✝ : Space  ⊢ ‖x✝¹ - x✝‖⁻¹ * f i x✝ * g i x✝¹ = ‖x✝¹ - x✝‖⁻¹ * (g i x✝¹ * f i x✝) -/ ring
lemma CCe {f g} (a:Ck f) (b:Ck g):CC f g=KK fun p=>g p.1*f p.2:=by simpa using CCs (I:=Unit) (fun _=>a) fun _=>b
lemma Ck.sh {f} (h:Ck f) (c):Ck fun x=>f (x-c):=⟨h.1.comp (by fun_prop),h.2.comp_homeomorph (.subRight c)⟩
section
variable (F:Facts)
include F
lemma rhk:Ck rho:=⟨continuous_finset_sum _ fun m _=>((chk F m).mul (chk F m)).1,css _ fun m=>((chk F m).mul (chk F m)).2⟩
lemma rh9:∫x,rho x=9 := by
  unfold rho;rw [integral_finset_sum _ fun m _=>integrable_of_integral_eq_one (by simp [cho F])];/-> ⊢ ∑ i, ∫ (a : Space), ch i a * ch i a = 9 -/ simp [cho F]
lemma rhp {x:Space} (h:7/2 ≤ ‖x‖):∫y,‖x-y‖⁻¹*rho y=9*‖x‖⁻¹ := by
  have a:=pot (dnz F) (l:=0) (by omega) (x:=x) (by linarith);simp only [pow_zero,mul_one] at a
  --> a : ∫ (y : Space), ‖x - y‖⁻¹ * ra 209 dn y = κ * ∫ (s : ℝ) in 0..7 / 2, s ^ 2 * (po 209 dn s * mp 0 (max ‖x‖ s) (min ‖x‖ s))
  rw [←rh9 F,polarR ((bdc (rhk F).1).int (rhk F).2) Rp fun x k=>by simp [rho,chz F k]]
  --> ⊢ ∫ (y : Space), ‖x - y‖⁻¹ * rho y = (κ * ∫ (r : ℝ) in 0..7 / 2, r ^ 2 * ∫ (w : Space), rho (r • w) ∂σ) * ‖x‖⁻¹
  simp only [rhoe F,←mul_div_assoc];rw [integral_div,a]
  --> ⊢ (κ * ∫ (s : ℝ) in 0..7 / 2, s ^ 2 * (po 209 dn s * mp 0 (max ‖x‖ s) (min ‖x‖ s))) / κ = (κ * ∫ (r : ℝ) in 0..7 / 2, r ^ 2 * ∫ (w : Space), ra 209 dn (r • w) / κ ∂σ) * ‖x‖⁻¹
  simp only [←intervalIntegral.integral_const_mul,←intervalIntegral.integral_mul_const,←intervalIntegral.integral_div]
  --> ⊢ ∫ (x_1 : ℝ) in 0..7 / 2, κ * (x_1 ^ 2 * (po 209 dn x_1 * mp 0 (max ‖x‖ x_1) (min ‖x‖ x_1))) / κ = ∫ (x_1 : ℝ) in 0..7 / 2, κ * (x_1 ^ 2 * ∫ (w : Space), ra 209 dn (x_1 • w) / κ ∂σ) * ‖x‖⁻¹
  refine icg Rp fun r p q=>?_
  --> r : ℝ;  p : 0 < r;  q : r < 7 / 2
  --> ⊢ κ * (r ^ 2 * (po 209 dn r * mp 0 (max ‖x‖ r) (min ‖x‖ r))) / κ = κ * (r ^ 2 * ∫ (w : Space), ra 209 dn (r • w) / κ ∂σ) * ‖x‖⁻¹
  rw [scg (g:=fun _=>po 209 dn r/κ) fun w m=>by rw [rae p q m]];simp [mp,q.le.trans h];/-> ⊢ κ * (r ^ 2 * (po 209 dn r * ‖x‖⁻¹)) / κ = κ * (r ^ 2 * (po 209 dn r / κ)) * ‖x‖⁻¹ -/ ring
lemma rhv (c d):∫y,‖y-RR d‖⁻¹*rho (y-RR c)=9*‖RR c-RR d‖⁻¹+if c=d then eV else 0 := by
  rw [←integral_add_right_eq_self _ (RR c)];split_ifs with h
  --> h : c = d
  --> ⊢ ∫ (x : Space), ‖x + RR c - RR d‖⁻¹ * rho (x + RR c - RR c) ∂volume = 9 * ‖RR c - RR d‖⁻¹ + eV
  · simp [h];rw [polarR (wi kl0 (rhk F).1 (rhk F).2) Rp fun x k=>by simp [rho,chz F k]]
    --> ⊢ κ * ∫ (r : ℝ) in 0..7 / 2, r ^ 2 * ∫ (w : Space), ‖r • w‖⁻¹ * rho (r • w) ∂σ = eV
    simp only [eV,moe,←intervalIntegral.integral_const_mul];rw [←intervalIntegral.integral_finset_sum (by iint)]
    --> ⊢ ∫ (x : ℝ) in 0..7 / 2, κ * (x ^ 2 * ∫ (w : Space), ‖x • w‖⁻¹ * rho (x • w) ∂σ) = ∫ (x : ℝ) in 0..7 / 2, ∑ i ∈ Finset.range 209, dn i * x ^ (i + 1)
    refine icg Rp fun r p q=>?_
    --> r : ℝ;  p : 0 < r;  q : r < 7 / 2
    --> ⊢ κ * (r ^ 2 * ∫ (w : Space), ‖r • w‖⁻¹ * rho (r • w) ∂σ) = ∑ i ∈ Finset.range 209, dn i * r ^ (i + 1)
    rw [scg (g:=fun _=>r⁻¹*(po 209 dn r/κ)) fun w m=>by rw [rhoe F,rae p q m,nsm p.le m]]
    --> ⊢ κ * (r ^ 2 * ∫ (x : Space), r⁻¹ * (po 209 dn r / κ) ∂σ) = ∑ i ∈ Finset.range 209, dn i * r ^ (i + 1)
    trans po 209 dn r*r
    --> ⊢ κ * (r ^ 2 * ∫ (x : Space), r⁻¹ * (po 209 dn r / κ) ∂σ) = po 209 dn r * r
    · have:=kp;simp;/-> this : 0 < κ  ⊢ κ * (r ^ 2 * (r⁻¹ * (po 209 dn r / κ))) = po 209 dn r * r -/ field_simp
    --> ⊢ po 209 dn r * r = ∑ i ∈ Finset.range 209, dn i * r ^ (i + 1)
    simp only [po,Finset.sum_mul,pow_succ,mul_assoc]
  --> h : ¬c = d
  --> ⊢ ∫ (x : Space), ‖x + RR c - RR d‖⁻¹ * rho (x + RR c - RR c) ∂volume = 9 * ‖RR c - RR d‖⁻¹ + 0
  rw [add_zero,norm_sub_rev,←rhp F (by linarith [Rd d c (Ne.symm h)])];congr 1;ext y
  --> y : Space  ⊢ ‖y + RR c - RR d‖⁻¹ * rho (y + RR c - RR c) = ‖RR d - RR c - y‖⁻¹ * rho y
  rw [add_sub_cancel_right,norm_sub_rev];congr 3;/-> ⊢ RR d - (y + RR c) = RR d - RR c - y -/ abel
lemma rhJ (c d):CC (fun y=>rho (y-RR c)) (fun y=>rho (y-RR d))=81*‖RR c-RR d‖⁻¹+if c=d then eJ else 0 := by
  have e x:∫y,‖x-y‖⁻¹*rho (y-RR c)=∫y,‖x-RR c-y‖⁻¹*rho y:=by rw [←integral_add_left_eq_self _ (RR c)];/-> ⊢ ∫ (x_1 : Space), ‖x - (RR c + x_1)‖⁻¹ * rho (RR c + x_1 - RR c) ∂volume = … -/ simp [sub_sub]
  simp only [CC,e];split_ifs with h
  --> h : c = d
  --> ⊢ ∫ (x : Space), (∫ (y : Space), ‖x - RR c - y‖⁻¹ * rho y) * rho (x - RR d) = 81 * ‖RR c - RR d‖⁻¹ + eJ
  · subst h;rw [integral_sub_right_eq_self (fun x=>(∫y,‖x-y‖⁻¹*rho y)*rho x),←CC,CCe (rhk F) (rhk F)]
    --> ⊢ (KK fun p => rho p.1 * rho p.2) = 81 * ‖RR c - RR c‖⁻¹ + eJ
    have a:_=κ^2*eJ:=core (dnz F) (l:=0) (by omega)
    --> a : (KK fun p => ra 209 dn p.1 * ra 209 dn p.2 * inner ℝ p.1 p.2 ^ 0) = κ ^ 2 * eJ
    have k:=kp
    --> k : 0 < κ
    simp only [sub_self,norm_zero,inv_zero,mul_zero,zero_add];apply mul_left_cancel₀ (pow_ne_zero 2 k.ne')
    --> ⊢ (κ ^ 2 * KK fun p => rho p.1 * rho p.2) = κ ^ 2 * eJ
    rw [←a,KK,KK,←integral_const_mul];congr 1;ext p;simp only [rhoe F,pow_zero];/-> p : Space × Space  ⊢ κ ^ 2 * (‖p.1 - p.2‖⁻¹ * (ra 209 dn p.1 / κ * (ra 209 dn p.2 / κ))) = ‖p.1 - p.2‖⁻¹ * (ra 209 dn p.1 * ra 209 dn p.2 * 1) -/ field_simp
  --> h : ¬c = d
  --> ⊢ ∫ (x : Space), (∫ (y : Space), ‖x - RR c - y‖⁻¹ * rho y) * rho (x - RR d) = 81 * ‖RR c - RR d‖⁻¹ + 0
  have a:=rhv F d c;rw [if_neg (Ne.symm h),norm_sub_rev] at a
  --> a : ∫ (y : Space), ‖y - RR c‖⁻¹ * rho (y - RR d) = 9 * ‖RR c - RR d‖⁻¹ + 0
  trans 9*∫y,‖y-RR c‖⁻¹*rho (y-RR d)
  swap;/-> ⊢ 9 * ∫ (y : Space), ‖y - RR c‖⁻¹ * rho (y - RR d) = 81 * ‖RR c - RR d‖⁻¹ + 0 -/ linarith
  --> ⊢ … = 9 * ∫ (y : Space), ‖y - RR c‖⁻¹ * rho (y - RR d)
  rw [←integral_const_mul];congr 1;ext x
  --> x : Space
  --> ⊢ (∫ (y : Space), ‖x - RR c - y‖⁻¹ * rho y) * rho (x - RR d) = 9 * (‖x - RR c‖⁻¹ * rho (x - RR d))
  rcases le_or_gt ‖x-RR d‖ (7/2) with k|k
  --> k : ‖x - RR d‖ ≤ 7 / 2
  · have v:=dist_triangle_left (RR c) (RR d) x;simp only [dist_eq_norm] at v
    --> v : ‖RR c - RR d‖ ≤ ‖x - RR c‖ + ‖x - RR d‖
    rw [rhp F (by linarith [Rd c d h]),mul_assoc]
  --> k : 7 / 2 < ‖x - RR d‖
  simp [rho,chz F k]
lemma chK:∑m,∑n,CC (fun y=>ch m y*ch n y) (fun y=>ch m y*ch n y)=eK := by
  have k (p:Fin 9×Fin 9):=(chk F p.1).mul (chk F p.2)
  --> k : ∀ (p : Fin 9 × Fin 9), Ck fun x => ch p.1 x * ch p.2 x
  have z (a b:Fin 5):po 209 (cv a b 0) (7/2)=0:=by simp [cve,(gsg F a).2.1]
  have e:eK=∑a:Fin 5×Fin 5,oc a.1*oc a.2/κ^2*KK fun p=>ra 209 (cv a.1 a.2 0) p.1*ra 209 (cv a.1 a.2 0) p.2*inner ℝ p.1 p.2^(ll a.1+ll a.2) := by
    rw [eK,Fintype.sum_prod_type,Finset.sum_range];refine Finset.sum_congr rfl fun a _=>?_
    --> a : Fin 5;  x✝ : a ∈ Finset.univ
    --> ⊢ ∑ b ∈ Finset.range 5, oc ↑a * oc b * (2 * ∑ i ∈ Finset.range 209, ∑ j ∈ Finset.range 209, cv (↑a) b 0 i * cv (↑a) b 0 j * Numerics.ker (ll ↑a + ll b) i j) = ∑ y, oc ↑(a, y).1 * oc ↑(a, y).2 / κ ^ 2 * KK fun p => ra 209 (cv (↑(a, y).1) (↑(a, y).2) 0) p.1 * ra 209 (cv (↑(a, y).1) (↑(a, y).2) 0) p.2 * inner ℝ p.1 p.2 ^ (ll ↑(a, y).1 + ll ↑(a, y).2)
    rw [Finset.sum_range];refine Finset.sum_congr rfl fun b _=>?_
    --> b : Fin 5;  x✝ : b ∈ Finset.univ
    --> ⊢ oc ↑a * oc ↑b * (2 * ∑ i ∈ Finset.range 209, ∑ j ∈ Finset.range 209, cv (↑a) (↑b) 0 i * cv (↑a) (↑b) 0 j * Numerics.ker (ll ↑a + ll ↑b) i j) = oc ↑(a, b).1 * oc ↑(a, b).2 / κ ^ 2 * KK fun p => ra 209 (cv (↑(a, b).1) (↑(a, b).2) 0) p.1 * ra 209 (cv (↑(a, b).1) (↑(a, b).2) 0) p.2 * inner ℝ p.1 p.2 ^ (ll ↑(a, b).1 + ll ↑(a, b).2)
    rw [core (z a b) (by unfold ll;omega),←mul_assoc (_/κ^2),div_mul_cancel₀ _ (pow_ne_zero 2 kp.ne')]
  rw [←Fintype.sum_prod_type',CCs k k,e];simp only [KK,←integral_const_mul]
  --> ⊢ ∫ (p : Space × Space), ‖p.1 - p.2‖⁻¹ * ∑ i, ch i.1 p.1 * ch i.2 p.1 * (ch i.1 p.2 * ch i.2 p.2) ∂volume.prod volume = ∑ a, ∫ (a_1 : Space × Space), oc ↑a.1 * oc ↑a.2 / κ ^ 2 * (‖a_1.1 - a_1.2‖⁻¹ * (ra 209 (cv (↑a.1) (↑a.2) 0) a_1.1 * ra 209 (cv (↑a.1) (↑a.2) 0) a_1.2 * inner ℝ a_1.1 a_1.2 ^ (ll ↑a.1 + ll ↑a.2))) ∂volume.prod volume
  rw [←integral_finset_sum _ fun a _=>(KKi (rak (z _ _)) (rak (z _ _)) _).const_mul _];congr 1;ext p
  --> p : Space × Space
  --> ⊢ … = ∑ i, oc ↑i.1 * oc ↑i.2 / κ ^ 2 * (‖p.1 - p.2‖⁻¹ * (ra 209 (cv (↑i.1) (↑i.2) 0) p.1 * ra 209 (cv (↑i.1) (↑i.2) 0) p.2 * inner ℝ p.1 p.2 ^ (ll ↑i.1 + ll ↑i.2)))
  trans ‖p.1-p.2‖⁻¹*(∑m,ch m p.1*ch m p.2)^2
  --> ⊢ … = ‖p.1 - p.2‖⁻¹ * (∑ m, ch m p.1 * ch m p.2) ^ 2
  · rw [sq,Finset.sum_mul_sum,Fintype.sum_prod_type];/-> ⊢ ‖p.1 - p.2‖⁻¹ * ∑ x, ∑ y, ch (x, y).1 p.1 * ch (x, y).2 p.1 * (ch (x, y).1 p.2 * ch (x, y).2 p.2) = ‖p.1 - p.2‖⁻¹ * ∑ i, ∑ j, ch i p.1 * ch i p.2 * (ch j p.1 * ch j p.2) -/ simp only [mul_mul_mul_comm (ch _ p.1) (ch _ p.1)]
  --> ⊢ ‖p.1 - p.2‖⁻¹ * (∑ m, ch m p.1 * ch m p.2) ^ 2 = …
  rw [gam F,Finset.sum_range,sq,Finset.sum_mul_sum,←Fintype.sum_prod_type',Finset.mul_sum]
  --> ⊢ ∑ i, ‖p.1 - p.2‖⁻¹ * (oc ↑i.1 / κ * (ra 104 (gs ↑i.1) p.1 * ra 104 (gs ↑i.1) p.2 * inner ℝ p.1 p.2 ^ ll ↑i.1) * (oc ↑i.2 / κ * (ra 104 (gs ↑i.2) p.1 * ra 104 (gs ↑i.2) p.2 * inner ℝ p.1 p.2 ^ ll ↑i.2))) = …
  exact Finset.sum_congr rfl fun a _=>by simp only [ra,cve _ _ 0 _ (by omega)];/-> a : Fin 5 × Fin 5;  x✝ : a ∈ Finset.univ  ⊢ (long) -/ ring
lemma disj {c d} (h:c≠d) (m n x):ch m (x-RR c)*ch n (x-RR d)=0 := by
  have v:=dist_triangle_left (RR c) (RR d) x;simp only [dist_eq_norm] at v
  --> v : ‖RR c - RR d‖ ≤ ‖x - RR c‖ + ‖x - RR d‖
  rcases le_or_gt ‖x-RR d‖ (7/2) with k|k
  --> k : ‖x - RR d‖ ≤ 7 / 2
  · rw [chz F (by linarith [Rd c d h]),zero_mul]
  --> k : 7 / 2 < ‖x - RR d‖
  simp [chz F k]
lemma upper {E:ℝ} (H:∀f,(molecule 234 117 nuclei).IsState f→E ≤ (molecule 234 117 nuclei).energy f):E ≤ 13*(eT-36*eV+2*eJ-eK) := by
  obtain ⟨e,S⟩:∃e:Fin 2×Fin 13×Fin 9≃Fin (233+1),∀a b,((e a).1 < 117↔(e b).1 < 117)↔a.1=b.1 := by
    refine ⟨((Equiv.refl _).prodCongr finProdFinEquiv).trans (finProdFinEquiv (m:=2) (n:=13*9)),?_⟩
    --> ⊢ ∀ (a b : Fin 2 × Fin 13 × Fin 9), (↑((((Equiv.refl (Fin 2)).prodCongr finProdFinEquiv).trans finProdFinEquiv) a) < 117 ↔ ↑((((Equiv.refl (Fin 2)).prodCongr finProdFinEquiv).trans finProdFinEquiv) b) < 117) ↔ a.1 = b.1
    rintro ⟨s,c,m⟩ ⟨t,d,n⟩
    --> s : Fin 2;  c : Fin 13;  m : Fin 9;  t : Fin 2;  d : Fin 13;  n : Fin 9
    --> ⊢ (↑(… (s, c, m)) < 117 ↔ ↑(… (t, d, n)) < 117) ↔ (s, c, m).1 = (t, d, n).1
    change (m.1+9*c.1+117*s.1 < 117↔n.1+9*d.1+117*t.1 < 117)↔s=t
    omega
  let u c m y:=ch m (y-RR c)
  have k c m:Ck (u c m):=(chk F m).sh _
  let φ i:=u (e.symm i).2.1 (e.symm i).2.2
  have P s c m:φ (e (s,c,m))=u c m:=by simp only [φ,e.symm_apply_apply]
  have A:=slater (n:=233) H (φ:=φ) (by
    --> ⊢ ON 117 φ
    intro a b;obtain ⟨⟨s,c,m⟩,rfl⟩:=e.surjective a;obtain ⟨⟨t,d,n⟩,rfl⟩:=e.surjective b
    --> s : Fin 2;  c : Fin 13;  m : Fin 9;  t : Fin 2;  d : Fin 13;  n : Fin 9
    --> ⊢ (↑(e (s, c, m)) < 117 ↔ ↑(e (t, d, n)) < 117) → ∫ (y : Space), φ (e (s, c, m)) y * φ (e (t, d, n)) y = if e (s, c, m) = e (t, d, n) then 1 else 0
    rw [S];rintro (h:s=t);subst h;simp only [P,u]
    --> ⊢ ∫ (y : Space), ch m (y - RR c) * ch n (y - RR d) = if e (s, c, m) = e (s, d, n) then 1 else 0
    by_cases h:c=d
    --> h : c = d
    · subst h;rw [integral_sub_right_eq_self (fun x=>ch m x*ch n x),cho F];/-> ⊢ (if m = n then 1 else 0) = if e (s, c, m) = e (s, c, n) then 1 else 0 -/ simp
    --> h : ¬c = d
    simp [disj F h,h]) (fun a=>(chd F _).comp (by fun_prop)) fun _=>k _ _
  --> A : E ≤ ((∑ a, ∑ k, ∫ (y : Space), pd k (φ a) y ^ 2) / 2 - ∑ a, ∫ (y : Space), VN y * φ a y ^ 2) + (∑ a, ∑ b, JK 117 φ a b) / 2 + NR
  have T c:∑m,∑j,∫y,pd j (u c m) y^2=eT := by
    rw [←cht F];refine Finset.sum_congr rfl fun m _=>Finset.sum_congr rfl fun j _=>?_
    --> m : Fin 9;  x✝¹ : m ∈ Finset.univ;  j : Fin 3;  x✝ : j ∈ Finset.univ
    --> ⊢ ∫ (y : Space), pd j (u c m) y ^ 2 = ∫ (x : Space), pd j (ch m) x ^ 2
    rw [←integral_add_right_eq_self _ (RR c)];/-> ⊢ ∫ (x : Space), pd j (u c m) (x + RR c) ^ 2 ∂volume = ∫ (x : Space), pd j (ch m) x ^ 2 -/ simp [u,pd,fderiv_comp_sub]
  have V c:∑m,∫y,VN y*u c m y^2=∑d,18*(9*‖RR c-RR d‖⁻¹+if c=d then eV else 0) := by
    simp only [←rhv F,←integral_const_mul,sq]
    --> ⊢ ∑ x, ∫ (y : Space), VN y * (u c x y * u c x y) = ∑ x, ∫ (a : Space), 18 * (‖a - RR x‖⁻¹ * rho (a - RR c))
    rw [←integral_finset_sum _ fun m _=>wi VNl ((k c m).mul (k c m)).1 ((k c m).mul (k c m)).2,←integral_finset_sum _ fun d _=>(wi (kli _) ((rhk F).sh _).1 ((rhk F).sh _).2).const_mul _]
    --> ⊢ ∫ (a : Space), ∑ i, VN a * (u c i a * u c i a) ∂volume = ∫ (a : Space), ∑ i, 18 * (‖a - RR i‖⁻¹ * rho (a - RR c)) ∂volume
    congr 1;ext y;rw [←Finset.mul_sum,VN,Finset.sum_mul];simp only [mul_assoc];/-> y : Space  ⊢ ∑ x, 18 * (‖y - RR x‖⁻¹ * ∑ i, u c i y * u c i y) = ∑ i, 18 * (‖y - RR i‖⁻¹ * rho (y - RR c)) -/ rfl
  have J s t c d:∑m,∑n,JK 117 φ (e (s,c,m)) (e (t,d,n))=(81*‖RR c-RR d‖⁻¹+if c=d then eJ else 0)-if s=t then if c=d then eK else 0 else 0 := by
    simp only [JK,P,S,Finset.sum_sub_distrib];refine congrArg₂ _ ?_ ?_
    --> ⊢ (∑ x, ∑ x_1, CC (fun y => u c x y * u c x y) fun y => u d x_1 y * u d x_1 y) = 81 * ‖RR c - RR d‖⁻¹ + if c = d then eJ else 0
    · rw [←rhJ F,CCe ((rhk F).sh _) ((rhk F).sh _),←Fintype.sum_prod_type',CCs (fun _=>(k _ _).mul (k _ _)) fun _=>(k _ _).mul (k _ _)]
      --> ⊢ (KK fun p => ∑ i, u d i.2 p.1 * u d i.2 p.1 * (u c i.1 p.2 * u c i.1 p.2)) = KK fun p => rho (p.1 - RR d) * rho (p.2 - RR c)
      simp only [rho,Finset.sum_mul_sum,Fintype.sum_prod_type_right,u]
    --> ⊢ (∑ x, ∑ x_1, if s = t then CC (fun y => u c x y * u d x_1 y) fun y => u c x y * u d x_1 y else 0) = …
    split_ifs with a b
    --> a : s = t;  b : c = d
    --> ⊢ (∑ x, ∑ x_1, CC (fun y => u c x y * u d x_1 y) fun y => u c x y * u d x_1 y) = eK
    · subst b;rw [←chK F];refine Finset.sum_congr rfl fun m _=>Finset.sum_congr rfl fun j _=>?_
      --> m : Fin 9;  x✝¹ : m ∈ Finset.univ;  j : Fin 9;  x✝ : j ∈ Finset.univ
      --> ⊢ (CC (fun y => u c m y * u c j y) fun y => u c m y * u c j y) = CC (fun y => ch m y * ch j y) fun y => ch m y * ch j y
      unfold CC;rw [←integral_add_right_eq_self _ (RR c)];congr 1;ext x
      --> x : Space
      --> ⊢ (∫ (y : Space), ‖x + RR c - y‖⁻¹ * (fun y => u c m y * u c j y) y) * (fun y => u c m y * u c j y) (x + RR c) = (∫ (y : Space), ‖x - y‖⁻¹ * (fun y => ch m y * ch j y) y) * (fun y => ch m y * ch j y) x
      rw [←integral_add_right_eq_self _ (RR c)];/-> ⊢ (∫ (x_1 : Space), ‖x + RR c - (x_1 + RR c)‖⁻¹ * (fun y => u c m y * u c j y) (x_1 + RR c) ∂volume) * … = … -/ simp [u]
    --> a : s = t;  b : ¬c = d
    --> ⊢ (∑ x, ∑ x_1, CC (fun y => u c x y * u d x_1 y) fun y => u c x y * u d x_1 y) = 0
    · simp [u,disj F b,CC]
    --> a : ¬s = t  ⊢ ∑ x, ∑ x, 0 = 0
    simp
  have J' s c:∑m,∑t,∑d,∑n,JK 117 φ (e (s,c,m)) (e (t,d,n))=162*∑d,‖RR c-RR d‖⁻¹+2*eJ-eK := by
    rw [Finset.sum_comm];conv_lhs => enter [2,t];rw [Finset.sum_comm]
    --> ⊢ ∑ t, ∑ y, ∑ x, ∑ n, JK 117 φ (e (s, c, x)) (e (t, y, n)) = 162 * ∑ d, ‖RR c - RR d‖⁻¹ + 2 * eJ - eK
    simp only [J];simp [Finset.sum_add_distrib,←Finset.mul_sum];/-> ⊢ 2 * (81 * ∑ i, ‖RR c - RR i‖⁻¹) = 162 * ∑ i, ‖RR c - RR i‖⁻¹ -/ ring
  simp only [←e.sum_comp,Fintype.sum_prod_type,P,T,V,J',NR] at A
  --> A : E ≤ (∑ x, ∑ x, eT) / 2 - ∑ x, ∑ x, ∑ d, 18 * (9 * ‖RR x - RR d‖⁻¹ + if x = d then eV else 0) + (∑ x, ∑ x, (162 * ∑ d, ‖RR x - RR d‖⁻¹ + 2 * eJ - eK)) / 2 + (∑ i, ∑ j, 324 * ‖RR i - RR j‖⁻¹) / 2
  simp [Finset.sum_add_distrib,←Finset.mul_sum] at A;/-> A : E ≤ 13 * eT - 2 * (18 * (9 * ∑ i, ∑ i_1, ‖RR i - RR i_1‖⁻¹ + 13 * eV)) + (2 * (162 * ∑ i, ∑ d, ‖RR i - RR d‖⁻¹) + 2 * (13 * (2 * eJ)) - 2 * (13 * eK)) / 2 + (324 * ∑ i, ∑ i_1, ‖RR i - RR i_1‖⁻¹) / 2 -/ linarith
lemma both {L U:ℝ} (l:L ≤ 234*mu-26*(tr 0+3*tr 1)-13/2*DD) (u:13*(eT-36*eV+2*eJ-eK) < U):Claim L ∧ ¬Claim U := by
  have a:L∈lowerBounds ((molecule 234 117 nuclei).energy '' {f|(molecule 234 117 nuclei).IsState f}) := by
    rintro _ ⟨f,s,rfl⟩;refine le_trans ?_ (lower F (n:=233) s);push_cast;/-> f : (Fin 234 → Space) → ℝ;  s : f ∈ {f | (molecule 234 117 nuclei).IsState f}  ⊢ L ≤ (233 + 1) * mu - 26 * (tr 0 + 3 * tr 1) - 13 / 2 * DD -/ linarith
  refine ⟨le_csInf ?_ a,fun h=>u.not_ge (upper F fun f s=>le_trans h (csInf_le ⟨L,a⟩ ⟨f,s,rfl⟩))⟩
  --> ⊢ ((molecule 234 117 nuclei).energy '' {ψ | (molecule 234 117 nuclei).IsState ψ}).Nonempty
  by_contra h;/-> h : ¬((molecule 234 117 nuclei).energy '' {ψ | (molecule 234 117 nuclei).IsState ψ}).Nonempty  ⊢ False -/ exact u.not_ge (upper F fun f s=>(h ⟨_,f,s,rfl⟩).elim)
end
end
theorem main : Facts → Claim (-7172.231) ∧ ¬Claim (-6844.931) :=
  fun F => both F F.2.2.2.2.2.2.2.2.1 F.2.2.1
```
